# Energy of LiN⁶⁺ with its nuclei 2.1 bohr apart: bounds proved in Lean

## Problem

I want rigorous lower and upper bounds on the ground-state energy of LiN⁶⁺ with its nuclei 2.1 bohr apart, in hartree. It has 4 electrons, whose total spin is free. The Hamiltonian is the nonrelativistic Coulomb one, with fixed point nuclei, and the energy includes their repulsion. The Lean file below gives their positions in bohr.

## Result

The exact value is between -49.94002 and -49.926638. The bounds differ by 0.027% of the size of the lower one.

## The claim in Lean 4

```lean
import Mathlib

open MeasureTheory

abbrev Space := EuclideanSpace ℝ (Fin 3)

/-- `N` quantum particles: their masses, their potential energy, and a condition on their wave function. -/
structure Particles (N : ℕ) where
  mass : Fin N → ℝ
  potential : (Fin N → Space) → ℝ
  Allowed : ((Fin N → Space) → ℝ) → Prop

def Particles.IsState {N : ℕ} (S : Particles N) (ψ : (Fin N → Space) → ℝ) : Prop :=
  ContDiff ℝ (⊤ : ℕ∞) ψ ∧ HasCompactSupport ψ ∧ S.Allowed ψ ∧ ∫ x, ψ x ^ 2 = 1

noncomputable def kinetic {N : ℕ} (mass : Fin N → ℝ) (ψ : (Fin N → Space) → ℝ)
    (x : Fin N → Space) : ℝ :=
  ∑ i, ∑ k, fderiv ℝ ψ x (Pi.single i (EuclideanSpace.single k 1)) ^ 2 / (2 * mass i)

noncomputable def Particles.energy {N : ℕ} (S : Particles N) (ψ : (Fin N → Space) → ℝ) : ℝ :=
  ∫ x, (kinetic S.mass ψ x + S.potential x * ψ x ^ 2)

noncomputable def Particles.groundEnergy {N : ℕ} (S : Particles N) : ℝ :=
  sInf (S.energy '' {ψ | S.IsState ψ})

/-- The Pauli principle for electrons, of which the first `up` have spin up and the rest spin down. -/
def Pauli {N : ℕ} (up : ℕ) (ψ : (Fin N → Space) → ℝ) : Prop :=
  ∀ i j : Fin N, i ≠ j → (i.val < up ↔ j.val < up) → ∀ x, ψ (x ∘ Equiv.swap i j) = -ψ x

/-- The Coulomb energy of electrons at `x`, among nuclei given as (charge, position). -/
noncomputable def coulomb {N : ℕ} (nuclei : List (ℝ × Space)) (x : Fin N → Space) : ℝ :=
  ∑ i, ((∑ j ∈ Finset.Iio i, 1 / ‖x i - x j‖) - (nuclei.map fun n => n.1 / ‖x i - n.2‖).sum)

/-- The Coulomb repulsion of the nuclei, with each pair counted once. -/
noncomputable def nuclearRepulsion : List (ℝ × Space) → ℝ
  | [] => 0
  | n :: rest => (rest.map fun m => n.1 * m.1 / ‖n.2 - m.2‖).sum + nuclearRepulsion rest

/-- `N` electrons, `up` of them with spin up, among fixed nuclei. -/
noncomputable def molecule (N up : ℕ) (nuclei : List (ℝ × Space)) : Particles N where
  mass _ := 1
  potential x := coulomb nuclei x + nuclearRepulsion nuclei
  Allowed := Pauli up

/-- The same particles, with a further condition on their wave function. -/
def Particles.restrict {N : ℕ} (S : Particles N) (P : ((Fin N → Space) → ℝ) → Prop) : Particles N :=
  { S with Allowed := fun ψ => S.Allowed ψ ∧ P ψ }

/-- The same particles, with `V` added to their potential energy. -/
def Particles.perturb {N : ℕ} (S : Particles N) (V : (Fin N → Space) → ℝ) : Particles N :=
  { S with potential := fun x => S.potential x + V x }

/-- The energy levels, by the min-max principle. They are counted from 0, with multiplicity. -/
noncomputable def Particles.level {N : ℕ} (S : Particles N) (k : ℕ) : ℝ :=
  sInf {E | ∃ ψ : Fin (k + 1) → (Fin N → Space) → ℝ, ∀ c : Fin (k + 1) → ℝ, ∑ a, c a ^ 2 = 1 →
    S.IsState (∑ a, c a • ψ a) ∧ S.energy (∑ a, c a • ψ a) ≤ E}

noncomputable def mean {N : ℕ} (f ψ : (Fin N → Space) → ℝ) : ℝ :=
  ∫ x, f x * ψ x ^ 2

/-- The value of `A` in the ground state, or its least value if there are several: the lower limit of
`A ψ` as the energy of `ψ` tends to the lowest. -/
noncomputable def Particles.groundValue {N : ℕ} (S : Particles N) (A : ((Fin N → Space) → ℝ) → ℝ) : ℝ :=
  sSup {a | ∃ ε > 0, ∀ ψ, S.IsState ψ → S.energy ψ ≤ S.groundEnergy + ε → a ≤ A ψ}

noncomputable def nuclei : List (ℝ × Space) :=
  [(7, !₂[0, 0, -0.63]), (3, !₂[0, 0, 1.47])]

noncomputable def quantity : ℝ :=
  (molecule 4 2 nuclei).groundEnergy

def Claim (bound : ℝ) : Prop :=
  bound ≤ quantity
```

## Numerical facts

These assertions were checked in ball arithmetic. The proof assumes them, as the proposition `Facts` about exact real numbers, with their definitions in the namespace `Numerics`. A body of `...` stands for an array in the certificate.

```python
# Left out here: 66 repetitive lines, which define qm_choices, qm_swap, qm_perms, qm_perm, qm_perm_sign, qm_avg_inv, qm_avg_inv_sq, qm_avg_sq_div, qm_avg_inv_inv, qm_eliminate, qm_cell, qm_below_gaussian and more.

def dga(j: Nat, m: Nat) -> Real: ...
def dwe(j: Nat, m: Nat) -> Real: ...
def cn(j: Nat) -> Nat:
    return 44 if j == 2 or j == 7 else 36 if j == 3 else 22 if j == 4 else 4 if j == 8 else 17
@table(10, 44)
def ga(j: Nat, m: Nat) -> Real:
    return abs(dga(j if j == 3 or j == 4 or j == 8 else 2, m))
@table(10, 44)
def we(j: Nat, m: Nat) -> Real:
    return dwe(2, m) + (dwe(5, m) + dwe(6, m) / 2 if m < 17 else 0) if j == 7 else dwe(5, m) + dwe(6, m) / 2 if j == 9 else dwe(j, m)
def pull(g: Real, v: Real, nq: Real) -> Real:
    d = 1 + g * v
    return exp(g * nq / d) / (d * sqrt(d))
def A1(j: Nat, v: Real, q: Real) -> Real:
    nq = -q
    return q + 3 / 2 * v if j == 0 else 1 if j == 1 else sum(we(j, m) * pull(ga(j, m), v, nq) for m in range(cn(j)))
def A1p(j: Nat, th: Real, uv: Real, vv: Real, pp: Real, pq: Real, qq: Real) -> Real:
    x = th * uv
    return A1(j, vv - x * uv, qq - x * (2 * pq - x * pp))
def AG(i: Nat, j: Nat, uu: Real, uv: Real, vv: Real, pp: Real, pq: Real, qq: Real) -> Real:
    return sum(we(i, m) * pull(ga(i, m), uu, -pp) * A1p(j, ga(i, m) / (1 + ga(i, m) * uu), uv, vv, pp, pq, qq) for m in range(cn(i)))
def A2(i: Nat, j: Nat, uu: Real, uv: Real, vv: Real, pp: Real, pq: Real, qq: Real) -> Real:
    return A1(j, vv, qq) if i == 1 else A1(i, uu, pp) if j == 1 else ((pp + 3 / 2 * uu) * (qq + 3 / 2 * vv) + 2 * uv * pq + 3 / 2 * uv ** 2 if j == 0 else AG(j, i, vv, uv, uu, qq, pq, pp)) if i == 0 else AG(i, j, uu, uv, vv, pp, pq, qq)
zN = -(63 / 100)
zL = 147 / 100
kapa = 9999988 / 10000000
def pa(k: Nat) -> Real: ...
# pair operators: 0 identity, 1 repulsion, 2 and 3 core fields, 4 to 7 one-body Hamiltonians
@table(8)
def k0(o: Nat) -> Real:
    return pa(0) if o == 5 else 1 - pa(0) if o == 6 else 1
@table(8)
def k1(o: Nat) -> Real:
    return 1 / 2 if o == 5 else k0(o)
def kl(o: Nat) -> Real:
    return -pa(2) if o == 7 else -(k0(o) + k1(o)) * pa(1)
def kU(o: Nat) -> Nat:
    return 7 if o == 7 else 2
def nt(o: Nat) -> Nat:
    return 1 if o < 4 else 7
def tid(o: Nat, t: Nat) -> Nat:
    return (1 if o == 0 else o + 3) if o < 4 else 1 if t == 0 else 0 if t < 3 else kU(o) if t < 5 else 3
def tu(o: Nat, t: Nat, a: Real, b: Real) -> Real:
    return (1 if o < 2 else 0) if o < 4 else a if t == 1 else b if t == 2 else 1 if t % 2 == 1 else 0
def tw(o: Nat, t: Nat, b: Real, d: Real) -> Real:
    return (-1 if o == 1 else 1) if o < 4 else b if t == 1 else d if t == 2 else 0 if t % 2 == 1 else 1
def tP(o: Nat, t: Nat, a: Real, b: Real, d: Real, y: Real, z: Real) -> Real:
    return (0 if o < 2 else zN) if o < 4 else a * y + b * z if t == 1 else b * y + d * z if t == 2 else zN if t < 5 else zL
def tc(o: Nat, t: Nat, a: Real, d: Real) -> Real:
    return 1 if o < 4 else kl(o) + 3 * kapa * (k0(o) * a + k1(o) * d) if t == 0 else -2 * kapa * k0(o) if t == 1 else -2 * kapa * k1(o) if t == 2 else k0(o) if t % 2 == 1 else k1(o)
def A3(i: Nat, j: Nat, x: Real, y: Real, z: Real, m: Real, n: Real, a: Real, b: Real, P: Real, c: Real, d: Real, Q: Real) -> Real:
    p = a * m + b * n - P
    q = c * m + d * n - Q
    r = a * x + b * y
    s = a * y + b * z
    return A2(i, j, a * r + b * s, c * r + d * s, c * (c * x + d * y) + d * (c * y + d * z), p * p, p * q, q * q)
def bil(o: Nat, a: Real, b: Real, d: Real, y: Real, z: Real, O: Nat, A: Real, B: Real, D: Real, Y: Real, Z: Real) -> Real:
    dt = (a + A) * (d + D) - (b + B) * (b + B)
    x0 = (d + D) / dt
    x1 = -(b + B) / dt
    x2 = (a + A) / dt
    r0 = A * (Y - y) + B * (Z - z)
    r1 = B * (Y - y) + D * (Z - z)
    e0 = x0 * r0 + x1 * r1
    e1 = x1 * r0 + x2 * r1
    return exp(-((a * e0 + b * e1) * (Y - y) + (b * e0 + d * e1) * (Z - z))) * sqrt(pi ** 2 / dt) ** 3 * sum(tc(o, t, a, d) * sum(tc(O, s, A, D) * A3(tid(o, t), tid(O, s), x0, x1, x2, y + e0, z + e1, tu(o, t, a, b), tw(o, t, b, d), tP(o, t, a, b, d, y, z), tu(O, s, A, B), tw(O, s, B, D), tP(O, s, A, B, D, Y, Z)) for s in range(nt(O))) for t in range(nt(o)))
def nA() -> Nat: ...
def dpr(i: Nat, k: Nat) -> Real: ...
nb = nA()
@table(nb)
def ex(i: Nat) -> Real:
    return abs(dpr(i, 3)) + 1 / 10000000000000000000000000000000000000000
# points: 0 N, 1 to 3 N plus a unit vector, 4 Li, then the centres of the primitives
def pt(p: Nat, k: Nat) -> Real:
    return (zN if k == 2 else 0) + (1 if p == k + 1 else 0) if p < 4 else (zL if k == 2 else 0) if p == 4 else dpr(p - 5, k)
def one(i: Nat, j: Nat, r: Nat, p: Nat, s: Nat, q: Nat) -> Real:
    v = 1 / (ex(i) + ex(j))
    @table(3)
    def m(k: Nat) -> Real:
        return v * (ex(i) * dpr(i, k) + ex(j) * dpr(j, k))
    def dt(a: Nat, b: Nat) -> Real:
        return sum((m(k) - pt(a, k)) * (m(k) - pt(b, k)) for k in range(3))
    return exp(-(ex(i) * ex(j) * v) * sum((dpr(i, k) - dpr(j, k)) * (dpr(i, k) - dpr(j, k)) for k in range(3))) * sqrt(pi * v) ** 3 * A2(r, s, v, v, v, dt(p, p), dt(p, q), dt(q, q))
# one-body operators: 0 identity, 1 and 2 the atoms, 3 the core field
def sh(o: Nat) -> Real:
    return 7 / 10 if o == 1 else 2999988 / 10000000
def ont(o: Nat) -> Nat:
    return 3 if o == 1 or o == 2 else 1
def oid(o: Nat, t: Nat) -> Nat:
    return (9 if o == 3 else o + 1) if t == 0 else 1 if t == 1 else 0
def opt(o: Nat, t: Nat, i: Nat) -> Nat:
    return (4 if o == 2 else 0) if t == 0 else i + 5
def ocf(o: Nat, t: Nat, i: Nat) -> Real:
    return (1 / sh(o) if o == 1 or o == 2 else 1) if t == 0 else 3 * ex(i) if t == 1 else -2 * ex(i) ** 2
@table(nb, nb, 4, 4)
def Gt(i: Nat, j: Nat, o: Nat, O: Nat) -> Real:
    return sum(ocf(o, t, i) * sum(ocf(O, s, j) * one(i, j, oid(o, t), opt(o, t, i), oid(O, s), opt(O, s, j)) for s in range(ont(O))) for t in range(ont(o))) if j <= i else 0
def G0(o: Nat, i: Nat, O: Nat, j: Nat) -> Real:
    return Gt(i, j, o, O) if j <= i else Gt(j, i, O, o)

def pj(q: Nat) -> Nat:
    return q + 2 if q < 3 else q - 1 if q < 5 else 9
def psg(q: Nat) -> Real:
    return -1 if q < 3 else 1 / sh(q - 2) if q < 5 else 1
def py(q: Nat) -> Real:
    return 3 / 40000000 if q < 2 else 1 / 8000 if q == 3 or q == 4 else 0
def pz(q: Nat) -> Real:
    return -7 if q == 0 else -3 if q == 1 else 1 if q == 2 else 999 / 1000 * (201 / 20) if q < 5 else 0
def pB(q: Nat) -> Real:
    return 0 if q < 2 else -(3 / 200) if q == 2 else -pa(q)
def mesh(i: Nat) -> Real:
    return 0 if i == 0 or i == 16000 else exp(i / 500 - 21)
def PP(q: Nat, r: Real, R: Real, k: Nat) -> Real:
    return qm_below_poles(py(q), pz(q), 4, r, R, k) + sum(qm_below_gaussian(psg(q) * we(pj(q), m + 1), ga(pj(q), m + 1), 4, r, R, k) for m in range(cn(pj(q)) - 1))
assert all(ga(pj(q), 0) == 0 and all(pB(q) - psg(q) * we(pj(q), 0) <= PP(q, mesh(i), mesh(i + 1), 0) + sum(min(0, PP(q, mesh(i), mesh(i + 1), k + 1)) for k in range(4)) for i in range(16000)) for q in range(6))
def nP() -> Nat: ...
def dvec(a: Nat, i: Nat) -> Real: ...
def rd(a: Nat) -> Real:
    return sum(dvec(a, i) * sum(dvec(a, j) * G0(0, i, 0, j) for j in range(nP())) for i in range(nP()))
@table(2)
def rn(a: Nat) -> Real:
    return 1 / sqrt(rd(a))
obd = sum(rn(1) * dvec(1, i) * sum(dvec(2, j) * G0(0, i, 0, j) for j in range(nP())) for i in range(nP()))
def dR(i: Nat) -> Real:
    return dvec(2, i) - obd * (rn(1) * dvec(1, i))
rdd = sum(dR(i) * sum(dR(j) * G0(0, i, 0, j) for j in range(nP())) for i in range(nP()))
assert 0 < rd(0) and 0 < rd(1) and 0 < rdd
@table(116, nb)
def vv(a: Nat, i: Nat) -> Real:
    return rn(a) * dvec(a, i) if a < 2 else 1 / sqrt(rdd) * dR(i) if a == 2 else dvec(a, i)
def ln(a: Nat) -> Nat:
    return nb if 3 <= a and a < 60 else nP()
def rho(o: Nat) -> Real:
    return 999 / 1000 * (-(201 / 20 / (5 - real(o))) ** 2 / 2) - pa(o + 2)
def Lam(s: Nat) -> Real:
    return sh(1) * rho(1) + sh(2) * rho(2) - s * pa(5)
@table(7, 4)
def oc(o: Nat, t: Nat) -> Real:
    return (1 if o == 0 else -rho(o) if o < 3 else 0 if o == 3 else -Lam(o - 4) if o < 6 else -pa(2) / 2) if t == 0 else (1 if t == o else 0) if o < 3 else sh(t) if t < 3 else 1 if 5 <= o else 0
@table(7, nb, 7, nb)
def Gp(o: Nat, i: Nat, O: Nat, j: Nat) -> Real:
    return sum(oc(o, t) * sum(oc(O, s) * G0(t, i, s, j) for s in range(4)) for t in range(4))
@table(6, nb, 6, 116)
def GH(o: Nat, i: Nat, O: Nat, b: Nat) -> Real:
    return sum(vv(b, j) * Gp(o, i, O, j) for j in range(ln(b)))
@table(6, 116, 6, 116)
def GV(o: Nat, a: Nat, O: Nat, b: Nat) -> Real:
    return sum(vv(a, i) * GH(o, i, O, b) for i in range(ln(a)))
assert psd(14, lambda i, j: -GV(1, 3 + i, 0, 3 + j) - (1 if i == j else 0))
assert psd(5, lambda i, j: -GV(2, 17 + i, 0, 17 + j) - (1 if i == j else 0))
def go(l: Nat) -> Nat:
    return 1 if l < 14 else 2 if l < 19 else 0
def gi(l: Nat) -> Nat:
    return 3 + l if l < 19 else l - 19
def om(s: Nat, l: Nat) -> Real:
    return sh(go(l)) if l < 19 else pa(6) if l == 19 else s * pa(l - 13)
def wi(s: Nat, i: Nat) -> Nat:
    return 22 + 19 * s + i
def CC(s: Nat, i: Nat, l: Nat) -> Real:
    return om(s, l) * (GV(go(l), gi(l), 0, wi(s, i)) - (1 if l == i else 0))
def dl(s: Nat) -> Real:
    return Lam(s) - pa(1 + 8 * s)
assert all(0 < dl(s) and psd(19, lambda i, j: (om(s, i) if i == j else 0) - GV(4 + s, wi(s, i), 0, wi(s, j)) - sum(om(s, l) * GV(go(l), gi(l), 0, wi(s, i)) * GV(go(l), gi(l), 0, wi(s, j)) for l in range(22)) - (GV(4 + s, wi(s, i), 4 + s, wi(s, j)) + sum(CC(s, i, l) * GV(go(l), gi(l), 4 + s, wi(s, j)) for l in range(22)) + sum(CC(s, j, l) * GV(go(l), gi(l), 4 + s, wi(s, i)) for l in range(22)) + sum(CC(s, i, l) * sum(CC(s, j, r) * GV(go(l), gi(l), go(r), gi(r)) for r in range(22)) for l in range(22))) / dl(s)) for s in range(2))
assert 0 <= pa(6) and 0 <= pa(8) and 2 * pa(8) <= pa(7)
@table(2, 5, 3, 3)
def mom(w: Nat, p: Nat, a: Nat, b: Nat) -> Real:
    return sum(vv(a, i) * sum(vv(b, j) * one(i, j, 1 + 7 * w, 0, p // 4, p) for j in range(ln(b))) for i in range(ln(a)))
def dip(w: Nat, k: Nat, a: Nat, b: Nat) -> Real:
    return mom(w, k + 1, a, b) - mom(w, 0, a, b) - mom(w, 4, a, b)
@table(2)
def mB(w: Nat) -> Real:
    return mom(w, 0, 0, 0) + sum(dip(w, k, 0, 0) ** 2 for k in range(3)) / (4 * pa(10 + w)) + mom(w, 4, 0, 0) / 1000
def mM(w: Nat, s: Real) -> Real:
    return (mom(w, 4, 0, 0) + pa(10 + w)) * s + mB(w)
def mL(w: Nat, s: Real) -> Real:
    return sqrt(abs(mM(w, s) / mom(w, 4, 0, 0))) + 1 / 1000000
def mK(w: Nat, s: Real) -> Real:
    return (mM(w, s) / mL(w, s) + mL(w, s) * mom(w, 4, 0, 0)) / 2
def nc() -> Nat: ...
@table(nc() + 2)
def sm(i: Nat) -> Real:
    return (exp(i / 40000) - 1) / 20
def lo(j: Nat, g: Real, i: Nat) -> Real:
    return sum(min(g * we(j, m) * exp(-ga(j, m) * sm(i)), g * we(j, m) * (exp(-ga(j, m) * sm(i + 1)) if i < nc() else 1 if ga(j, m) <= 0 else 0)) for m in range(cn(j)))
assert all(0 < pa(10 + w) and 0 < mom(w, 4, 0, 0) for w in range(2))
assert all(0 < lo(8, 1, i) and 1 <= lo(4, 1, i) * sqrt(sm(i) + 1 / 1000) for i in range(nc() + 1))
assert all(0 <= lo(5 + w, -1, nc()) and all(-lo(5 + w, -1, i) * (mK(0, sm(i + 1)) + w / lo(8, 1, i) * mK(1, sm(i + 1))) <= 1 + real(w) for i in range(nc())) for w in range(2))
def rr2(a: Nat, b: Nat, c: Nat, d: Nat) -> Real:
    return mom(0, 0, a, c) * mom(0, 4, b, d) + mom(0, 4, a, c) * mom(0, 0, b, d) - sum(dip(0, k, a, c) * dip(0, k, b, d) for k in range(3)) / 2
def du(p: Real) -> Real:
    return ((rr2(1, 2, 1, 2) + p * rr2(1, 2, 2, 1) + 1 / 1000) / 2 + 2) / 2
assert 0 < show(du(1)) and 0 < show(du(-1))

# pair problems j: 0 core, 1 and 5 opposite spins, 2 and 6 equal spins, 3 valence. List 2j is smooth, list 2j+1 is the response.
def KK(L: Nat) -> Nat: ...
def dg(L: Nat, i: Nat, k: Nat) -> Real: ...
def dM(q: Nat, i: Nat, l: Nat) -> Real: ...
def nct() -> Nat: ...
def ct(i: Nat) -> Real: ...
def ia(L: Nat, i: Nat, k: Nat) -> Real:
    return abs(dg(L, i, k)) + 1 / 100000000000000000000
@table(14, 2, 130)
def qa(L: Nat, s: Nat, i: Nat) -> Real:
    return ia(L, i, 0) if s == 0 else ia(L, i, 2)
@table(14, 130)
def qb(L: Nat, i: Nat) -> Real:
    return sqrt(ia(L, i, 0) * ia(L, i, 2)) * (dg(L, i, 1) / (1 + abs(dg(L, i, 1))))
def qy(L: Nat, s: Nat, i: Nat) -> Real:
    return dg(L, i, 3) if s == 0 else dg(L, i, 4)
def par(j: Nat) -> Real:
    return 0 if j % 4 == 1 else -1 if j % 4 == 2 else 1
def ns(j: Nat) -> Nat:
    return 1 if j % 4 == 1 else 2
def gg(L: Nat, s: Nat, o: Nat, M: Nat, t: Nat, O: Nat) -> Real:
    return sum(dg(L, i, 5) * sum(dg(M, l, 5) * bil(o, qa(L, s, i), qb(L, i), qa(L, 1 - s, i), qy(L, s, i), qy(L, 1 - s, i), O, qa(M, t, l), qb(M, l), qa(M, 1 - t, l), qy(M, t, l), qy(M, 1 - t, l)) for l in range(KK(M))) for i in range(KK(L)))
def ko(j: Nat, k: Nat) -> Nat:
    return 1 if k == 1 else 4 + j % 4 if k == 3 else 0
def FG(j: Nat, k: Nat, J: Nat, K: Nat) -> Real:
    return (1 + par(j) ** 2) * sum(par(J) ** s * gg(2 * j + k // 2, 0, ko(j, k), 2 * J + K // 2, s, ko(J, K)) for s in range(ns(J)))
assert all(dpr(i, 0) == 0 and dpr(i, 1) == 0 for i in range(nP() + nct()))
def OG(j: Nat, k: Nat, i: Nat, l: Nat) -> Real:
    L = 2 * j + k // 2
    return sum(dg(L, n, 5) * bil(ko(j, k), qa(L, 0, n), qb(L, n), qa(L, 1, n), qy(L, 0, n), qy(L, 1, n), 0, ex(i), 0, ex(l), dpr(i, 2), dpr(l, 2)) for n in range(KK(L)))
def mask(j: Nat, k: Nat, i: Nat, l: Nat) -> Nat: ...
@table(7, 4, nP(), nP())
def OC(j: Nat, k: Nat, i: Nat, l: Nat) -> Real:
    return 0 if mask(j, k, i, l) == 0 else OG(j, k, i, l)
def MO(x: Real, j: Nat, k: Nat, i: Nat, l: Nat) -> Real:
    return (0 if x == 0 else x * OG(j, k, i, l)) if mask(j, k, i, l) == 0 else x * OC(j, k, i, l)
def xi(j: Nat, i: Nat) -> Real:
    return (1 + par(j) ** 2) * vv(60 + 5 * j, i) - vv(61 + 5 * j, i)
def Zh(j: Nat, i: Nat, l: Nat) -> Real:
    return vv(0, i) * vv(95 + 2 * j, l) + vv(96 + 2 * j, i) * vv(0, l)
def Mh(i: Nat, l: Nat) -> Real:
    return Zh(3, i, l) + (xi(1, i) * vv(110, l) + xi(5, i) * vv(114, l)) + 1 / 2 * (xi(2, i) * vv(111, l) + xi(6, i) * vv(115, l))
def WW(q: Nat, i: Nat, l: Nat) -> Real:
    return Mh(i, l) + dM(1, i, l) if q == 3 else Zh(q, i, l) if q < 7 else dM(0, i, l) if q == 7 else Mh(i, l) if q == 8 else vv(q - 11, i) * vv(q - 11, l) if q == 11 or q == 12 else dM(1, i, l)
@table(14, nP(), nP())
def MM(q: Nat, i: Nat, l: Nat) -> Real:
    return WW(q, i, l) + par(q) * WW(q, l, i)
@table(14, nP(), nP())
def MS(q: Nat, i: Nat, l: Nat) -> Real:
    return sum(MM(q, i, n) * G0(0, l, 0, n) for n in range(nP()))
def TG(o: Nat, q: Nat, O: Nat, Q: Nat) -> Real:
    return sum(sum(Gp(o, i, O, k) * sum(MM(q, i, l) * MS(Q, k, l) for l in range(nP())) for k in range(nP())) for i in range(nP()))
def FT(j: Nat, k: Nat, q: Nat) -> Real:
    return (1 + par(j) ** 2) * sum(sum(MO(MM(q, i, l), j, k, i, l) for l in range(nP())) for i in range(nP()))
def RG(j: Nat, J: Nat) -> Real:
    return FG(j, 1, J, 1) + FG(j, 1, J, 3) + FG(J, 1, j, 3) + FG(j, 3, J, 3) + FT(j, 1, J) + FT(j, 3, J) + FT(J, 1, j) + FT(J, 3, j) + TG(0, j, 0, J)
# partial overlaps with a short fit of the core orbital
def ni(n: Nat) -> Nat:
    return nP() + n
cerr = sqrt(GV(0, 0, 0, 0) - 2 * sum(ct(n) * GH(0, ni(n), 0, 0) for n in range(nct())) + sum(ct(n) * sum(ct(m) * G0(0, ni(n), 0, ni(m)) for m in range(nct())) for n in range(nct())))
def jo(j: Nat, k: Nat) -> Nat:
    return 1 if k == 0 else (2 if j % 4 == 1 else 3) if k == 1 else 0
def jL(j: Nat, k: Nat) -> Nat:
    return 2 * j + k // 3
def js(k: Nat, s: Nat) -> Nat:
    return 1 - s if k == 4 else s
def jn(o: Nat) -> Nat:
    return 1 if o == 0 else cn(o + 3)
def jg(o: Nat, m: Nat) -> Real:
    return 0 if o == 0 else ga(o + 3, m)
def jw(o: Nat, m: Nat) -> Real:
    return 1 if o == 0 else we(o + 3, m)
def pterm(k: Nat, a: Real, b: Real, d: Real, y: Real, z: Real, g: Real, h: Real, e: Real, w: Real) -> Real:
    A = a + g + e
    B = b - g
    p = a * y + b * z + e * w
    return d + g + h - B ** 2 / A if k == 0 else b * y + d * z + h * zN - B * p / A if k == 1 else sqrt(pi / A) ** 3 * exp(p ** 2 / A - (a * y ** 2 + 2 * b * y * z + d * z ** 2 + h * zN ** 2 + e * w ** 2))
def jterm(r: Nat, j: Nat, k: Nat, s: Nat, i: Nat, m: Nat, n: Nat) -> Real:
    L = jL(j, k)
    t = js(k, s)
    o = jo(j, k)
    return (par(j) ** s * dg(L, i, 5) * jw(o, m) * ct(n) if r == 2 else 1) * pterm(r, qa(L, t, i), qb(L, i), qa(L, 1 - t, i), qy(L, t, i), qy(L, 1 - t, i), jg(o, m) if o == 1 else 0, 0 if o == 1 else jg(o, m), ex(ni(n)), dpr(ni(n), 2))
def jN(j: Nat, k: Nat) -> Nat:
    return ns(j) * KK(jL(j, k)) * jn(jo(j, k)) * nct()
def yterm(r: Nat, a: Nat, i: Nat) -> Real:
    return ex(i) if r == 0 else ex(i) * dpr(i, 2) if r == 1 else -vv(a, i) * exp(-ex(i) * dpr(i, 2) ** 2)
def jt(r: Nat, j: Nat, k: Nat, x: Nat) -> Real:
    return jterm(r, j, k, x // nct() // jn(jo(j, k)) // KK(jL(j, k)), x // nct() // jn(jo(j, k)) % KK(jL(j, k)), x // nct() % jn(jo(j, k)), x % nct()) if x < jN(j, k) else yterm(r, 60 + 5 * j + k, x - jN(j, k))
def ov(a: Real, p: Real) -> Real:
    return exp(p * p / a) / (a * sqrt(a))
def pn2(j: Nat, k: Nat) -> Real:
    @table(jN(j, k) + nP(), 3)
    def t(x: Nat, r: Nat) -> Real:
        return jt(r, j, k, x)
    return sqrt(pi) ** 3 * sum(t(x, 2) * (2 * sum(t(y, 2) * ov(t(x, 0) + t(y, 0), t(x, 1) + t(y, 1)) for y in range(x)) + t(x, 2) * ov(t(x, 0) + t(x, 0), t(x, 1) + t(x, 1))) for x in range(jN(j, k) + nP()))
def xn2(j: Nat, k: Nat) -> Real:
    return sum(par(j) ** s * sum(par(j) ** t * gg(jL(j, k), js(k, s), jo(j, k), jL(j, k), js(k, t), jo(j, k)) for t in range(ns(j))) for s in range(ns(j)))
def need(j: Nat, k: Nat) -> Nat:
    return 0 if j == 4 or (j == 3 and k != 3) or (j == 0 and k != 0 and k != 3) else 1
assert all(need(j, k) == 0 or all(0 < jt(0, j, k, x) for x in range(jN(j, k) + nP())) for j in range(7) for k in range(5))
def ep(j: Nat, k: Nat) -> Real:
    return 0 if need(j, k) == 0 else sqrt(pn2(j, k)) + cerr * sqrt(xn2(j, k))
@table(7)
def ep0(j: Nat) -> Real:
    return ep(j, 0)
@table(7)
def ep1(j: Nat) -> Real:
    return ep(j, 1)
@table(7)
def ep2(j: Nat) -> Real:
    return ep(j, 2)
@table(7)
def ep3(j: Nat) -> Real:
    return ep(j, 3)
@table(7)
def ep4(j: Nat) -> Real:
    return ep(j, 4)
def eps(j: Nat, k: Nat) -> Real:
    return ep0(j) if k == 0 else ep1(j) if k == 1 else ep2(j) if k == 2 else ep3(j) if k == 3 else ep4(j)

@table(7)
def Rs(j: Nat) -> Real:
    return RG(j, j)
def yn(j: Nat, k: Nat) -> Real:
    return sqrt(GV(0, 60 + 5 * j + k, 0, 60 + 5 * j + k))
def yb(j: Nat, k: Nat) -> Real:
    return yn(j, k) + eps(j, k)
def ym(j: Nat, k: Nat, J: Nat, K: Nat) -> Real:
    return GV(0, 60 + 5 * j + k, 0, 60 + 5 * J + K)
def ye(j: Nat, k: Nat, J: Nat, K: Nat) -> Real:
    return eps(j, k) * yb(J, K) + yn(j, k) * eps(J, K)
def Am(j: Nat, J: Nat, r: Real) -> Real:
    return FG(j, 1, J, 0) - ym(j, 1, J, 2) + FG(j, 3, J, 2) + pa(6) * (k0(4 + j % 4) * ym(j, 3, J, 3) + k1(4 + j % 4) * ym(j, 4, J, 4)) + r / pa(11 + j % 4)
def Ae(j: Nat, J: Nat) -> Real:
    return ye(j, 1, J, 2) + pa(6) * (k0(4 + j % 4) * ye(j, 3, J, 3) + k1(4 + j % 4) * ye(j, 4, J, 4))
def xe(j: Nat) -> Real:
    return (1 + par(j) ** 2) * eps(j, 0) + eps(j, 1)
@table(3)
def az(j: Nat) -> Real:
    return 0 if j == 0 else abs(Am(j, j + 4, RG(j, j + 4))) + Ae(j, j + 4)
@table(7)
def aa(j: Nat) -> Real:
    return 1 if j % 4 == 0 or j == 3 else Am(j, j, Rs(j)) + Ae(j, j) + az(j % 4) + xe(j)
assert all(0 < show(aa(j)) for j in range(7))
EE = -59.85002
ec = GV(3, 0, 0, 0)
ee0 = -(ec + GV(0, 60, 0, 0))
ff = sqrt(GV(0, 60, 0, 60) + GV(3, 0, 3, 0) + 2 * GV(3, 0, 0, 60) - ee0 ** 2) + eps(0, 0)
gq = pa(14)
DD = 4 * pa(1) - EE - 4 * gq
g0 = ec - EE - 2 * (pa(12) - (pa(0) + 1 / 2) * pa(1)) - (pa(13) - 2 * (1 - pa(0)) * pa(1)) - (GV(3, 0, 3, 0) - ec ** 2) / 2 / gq
C0 = 2 * ec - EE + FT(0, 1, 11) - FG(0, 1, 0, 0) - FG(0, 3, 0, 2) - 2 * pa(6) * yb(0, 3) ** 2 - show(Rs(0) / DD) - show(4 * ff ** 2 / g0)
assert 0 <= pa(0) and pa(0) <= 1 and 0 < pa(12) and 0 < pa(13) and 0 < gq and 0 < DD and 0 < show(g0)
sig = show(sqrt(Rs(3))) + 2 * show(sqrt(TG(6, 7, 6, 7) - 2 * TG(6, 7, 0, 13) + TG(0, 13, 0, 13)))
dist = sqrt(FG(3, 2, 3, 2) + 2 * FT(3, 2, 7) + TG(0, 7, 0, 7) - 2 * (FG(3, 0, 3, 2) + FT(3, 0, 7)) + FG(3, 0, 3, 0))
@table(nP())
def yc(l: Nat) -> Real:
    return vv(78, l) + sum(MM(7, i, l) * GH(0, i, 0, 0) for i in range(nP()))
pen = sqrt(sum(yc(i) * sum(yc(l) * G0(0, i, 0, l) for l in range(nP())) for i in range(nP()))) + eps(3, 3)
rf = abs(FG(0, 1, 3, 0) + FG(0, 3, 3, 0) + FT(3, 0, 0)) + sqrt(Rs(0)) * dist
aY = 2 * (aa(1) * GV(0, 110, 0, 110) + aa(5) * GV(0, 114, 0, 114)) + aa(2) * GV(0, 111, 0, 111) + aa(6) * GV(0, 115, 0, 115)
gp = 2 * pa(9) - pa(7) - pa(2) - 3 / 2 * sqrt(Rs(0)) ** 2 / DD
mA = show(FG(3, 3, 3, 2) + 2 * FT(3, 3, 7) + 2 * TG(6, 7, 0, 7) + 2 * (FG(3, 1, 3, 2) + FT(3, 1, 7)) + 2 * (FT(3, 2, 8) + TG(0, 8, 0, 7)) - (show(sig ** 2 / show(gp)) + show(2 * pa(6) * pen ** 2 + 22 * pa(8) * dist ** 2) + show(3 * rf ** 2 / DD) + aY + FG(3, 1, 3, 0)))
mC = show(C0 + pa(2) - show(2 * (xe(1) + xe(5)) + (xe(2) + xe(6))))
assert 0 < gp and 11 / 10 * pa(8) <= 1 / du(1) and 0 < FT(3, 2, 12) + TG(0, 7, 0, 12) and max(0, pa(8) - 1 / du(-1)) <= gp and 0 <= mA and 0 <= mC

uE = 49.926638
def un() -> Nat: ...
def uA(n: Nat, i: Nat, j: Nat) -> Real: ...
def us(n: Nat, i: Nat) -> Real: ...
def uc(n: Nat) -> Real: ...
def uperm(p: Nat, i: Nat) -> Nat:
    return qm_perm(4, 4, p, i)
def uw(p: Nat) -> Real:
    return 4 if uperm(p, 0) % 2 == uperm(p, 2) % 2 else -2
def uel(a: Nat, b: Nat, p: Nat) -> Real:
    @table(4, 4)
    def B(i: Nat, j: Nat) -> Real:
        return uA(b, uperm(p, i), uperm(p, j))
    @table(4)
    def t(i: Nat) -> Real:
        return us(b, uperm(p, i))
    @table(4, 4)
    def C(i: Nat, j: Nat) -> Real:
        return uA(a, i, j) + B(i, j)
    @table(4, 4)
    def K1(i: Nat, j: Nat) -> Real:
        return qm_eliminate(0, i, j, C(i, j), C(i, 0), C(0, j), C(0, 0))
    @table(4, 4)
    def K2(i: Nat, j: Nat) -> Real:
        return qm_eliminate(1, i, j, K1(i, j), K1(i, 1), K1(1, j), K1(1, 1))
    @table(4, 4)
    def K3(i: Nat, j: Nat) -> Real:
        return qm_eliminate(2, i, j, K2(i, j), K2(i, 2), K2(2, j), K2(2, 2))
    @table(4, 4)
    def K(i: Nat, j: Nat) -> Real:
        return qm_eliminate(3, i, j, K3(i, j), K3(i, 3), K3(3, j), K3(3, 3))
    @table(4)
    def r(j: Nat) -> Real:
        return sum(uA(a, j, l) * us(a, l) + B(j, l) * t(l) for l in range(4))
    @table(4)
    def m(i: Nat) -> Real:
        return sum(K(i, j) * r(j) for j in range(4))
    @table(4)
    def w(i: Nat) -> Real:
        return sum(uA(a, i, j) * (m(j) - us(a, j)) for j in range(4))
    return exp(sum((us(a, i) - t(i)) * w(i) for i in range(4))) * sqrt(pi ** 4 / (C(0, 0) * K1(1, 1) * K2(2, 2) * K3(3, 3))) ** 3 * (
        sum(3 * sum(uA(a, i, j) * sum(K(j, l) * B(i, l) for l in range(4)) for j in range(4)) - 2 * w(i) ** 2 for i in range(4))
        + (sum(sum(qm_avg_inv(K(i, i) - K(i, j) - K(j, i) + K(j, j), (m(i) - m(j)) ** 2) for j in range(i)) - (7 * qm_avg_inv(K(i, i), (m(i) + 0.63) ** 2) + 3 * qm_avg_inv(K(i, i), (m(i) - 1.47) ** 2)) for i in range(4)) + 10) + uE)
assert all(uA(n, i, j) == uA(n, j, i) for n in range(un()) for i in range(4) for j in range(4))
assert all(psd(4, lambda i, j: uA(n, i, j) - (1 / 1000000 if i == j else 0)) for n in range(un()))
assert show(sum(uc(a) * sum(uc(b) * (1 if a == b else 2) * sum(uw(p) * uel(a, b, p) for p in range(24)) for b in range(a + 1)) for a in range(un()))) < 0
```

The certificate's arrays, by value or by size: mask: 7 × 4 × 222 × 222; dga: 10 × 44; dwe: 10 × 44; pa: 15; nA = 351; dpr: 351 × 4; nP = 222; dvec: 116 × 351; nc = 460000; KK = [30, 62, 36, 34, 22, 16, 100, 80, 0, 0, 20, 8, 12, 5]; dg: 14 × 130 × 6; dM: 2 × 222 × 222; nct = 17; ct: 17; un = 370; uA: 370 × 4 × 4; us: 370 × 4; uc: 370.

The calls to `show` printed:

```text
[1.729367594307131113851169 +/- 1.68e-21]
[1.837081011030404755580521 +/- 1.68e-21]
1.000000000000000000000000
[0.03114064104649930297630563 +/- 4.61e-17]
[0.09394943224234285572655810 +/- 1.59e-16]
1.000000000000000000000000
1.000000000000000000000000
[0.05433480462752826528573743 +/- 4.15e-17]
[0.1764528374701192188628537 +/- 1.93e-16]
[0.0001591781664538164150444441 +/- 1.95e-15]
[0.01789293367445922280060420 +/- 6.56e-19]
[0.3739072933289570022710474 +/- 2.15e-16]
[0.002089724282195756829455692 +/- 8.49e-14]
[0.009044758575246222148669162 +/- 2.69e-10]
[3.233107341686845902205624e-6 +/- 6.33e-22]
[8.180597014423586825224363e-5 +/- 4.15e-20]
[0.1352757874287048670815536 +/- 9.84e-19]
[0.001292763899557512730607856 +/- 5.26e-11]
[0.0001852104546871359975328638 +/- 5.26e-11]
[0.0003916098272286132815069799 +/- 2.03e-16]
[2.717917423912419055593601e-6 +/- 2.16e-15]
[-0.005762096008268015395049213 +/- 4.30e-18]
```

## Proof

Comments that start with `-->` or `/->` are Lean's own output: what is new in the first goal and its hypotheses before the next tactic, apart from very long entries. In them, … is a subterm that hasn't changed since that goal or hypothesis was last shown.

```lean
-- Left out here: 1179 repetitive declarations (Config, unit, unitOf, …, minorant_poles).
section
noncomputable section
namespace LN
open QM Function
section
variable {E F : Type*} [NormedAddCommGroup E] [NormedSpace ℝ E] [NormedAddCommGroup F] [NormedSpace ℝ F] {f g h : E → ℝ}
@[fun_prop] structure Dif (f : E → ℝ) : Prop where
  t : Trial f
  d : Differentiable ℝ f
@[fun_prop] theorem Dif.trial (h : Dif f) : Trial f := h.t
@[fun_prop] theorem Dif.add (a : Dif f) (b : Dif g) : Dif (f+g) := ⟨a.t.add b.t,a.d.add b.d⟩
@[fun_prop] theorem Dif.sub (a : Dif f) (b : Dif g) : Dif (f-g) := ⟨a.t.sub b.t,a.d.sub b.d⟩
@[fun_prop] theorem Dif.neg (a : Dif f) : Dif (-f) := ⟨a.t.neg,a.d.neg⟩
@[fun_prop] theorem Dif.smul (c : ℝ) (a : Dif f) : Dif (c•f) := ⟨a.t.const_mul c,a.d.const_mul c⟩
@[fun_prop] theorem Dif.sum {ι} (s : Finset ι) {u : ι → E → ℝ} (a : ∀ i∈s, Dif (u i)) : Dif (∑ i∈s,u i) :=
  ⟨.pi_sum s fun i h => (a i h).t,.sum fun i h => (a i h).d⟩
theorem Dif.comp {A : F → E} (a : Dif f) (h : Proper A) (d : Differentiable ℝ A) : Dif fun x => f (A x) := ⟨a.t.comp h,a.d.comp d⟩
theorem Dif.mul (a : Dif f) (b : Tempered g) (d : Differentiable ℝ g) : Dif (g*f) := ⟨a.t.tempered_mul b,d.mul a.d⟩
theorem pdA (v) (a : Dif f) (b : Dif g) : pd v (f+g) = pd v f+pd v g := funext fun x => pd_add (a.d x) (b.d x)
theorem pdS (v) (c:ℝ) : pd v (c•f) = c•pd v f := funext fun x => pd_const_mul c
theorem pd_lin (d : Differentiable ℝ f) {A : F → E} (dA : Differentiable ℝ A) {v w} (h : ∀ x (t:ℝ), A (x+t•v)=A x+t•w) (x) : pd v (fun x => f (A x)) x = pd w f (A x) := by
  apply pd_of_line ((d.comp dA) x)
  --> ⊢ HasDerivAt (fun t => (f ∘ A) (x + t • v)) (pd w f (A x)) 0
  simp only [comp_apply,h]
  --> ⊢ HasDerivAt (fun t => f (A x + t • w)) (pd w f (A x)) 0
  exact (d _).hasFDerivAt.hasLineDerivAt w
theorem proper_of {A : F → E} (t : Tempered A) (h : ∀ x, ‖x‖ ≤ ‖A x‖) : Proper A := ⟨t,1,fun x => by linarith [h x]⟩
theorem pd_ten {g : F → ℝ} {G : Type*} [NormedAddCommGroup G] [NormedSpace ℝ G] {A : G → E} {B : G → F} (a : Dif f) (b : Dif g) (dA : Differentiable ℝ A) (dB : Differentiable ℝ B) {v w} (hA : ∀ x (t:ℝ), A (x+t•v)=A x+t•w) (hB : ∀ x (t:ℝ), B (x+t•v)=B x) (x) : pd v (fun x => f (A x)*g (B x)) x = pd w f (A x)*g (B x) := by
  rw [pd_mul (f:=fun x => f (A x)) (g:=fun x => g (B x)) (a.d.comp dA x) (b.d.comp dB x),pd_lin a.d dA hA,pd_lin (w:=0) b.d dB (by simpa using hB)]
  --> ⊢ pd w f (A x) * g (B x) + f (A x) * pd 0 g (B x) = pd w f (A x) * g (B x)
  simp [pd]
theorem Dif.ten {g : F → ℝ} {G : Type*} [NormedAddCommGroup G] [NormedSpace ℝ G] {A : G → E} {B : G → F} (a : Dif f) (b : Dif g) (dA : Differentiable ℝ A) (dB : Differentiable ℝ B) (p : Proper fun x => (A x,B x)) : Dif fun x => f (A x)*g (B x) :=
  ⟨(a.t.tensor b.t).comp p,(a.d.comp dA).mul (b.d.comp dB)⟩
theorem bnd {G : Type*} [NormedAddCommGroup G] {H : E → Space → G} (h : ∀ n : ℕ, ∃ C, ∀ x : E × Space, (1+‖x‖)^n*‖H x.1 x.2‖ ≤ C) (n : ℕ) : ∃ b : Space → ℝ, Integrable b ∧ ∀ x y, (1+‖x‖)^n*‖H x y‖ ≤ b y := by
  obtain ⟨m,hm⟩ : Weight fun _ : Space => (1:ℝ) := by fun_prop
  --> m : ℕ;  hm : Integrable (fun x => (fun x => 1) x / (1 + ‖x‖) ^ m) volume
  obtain ⟨C,hC⟩ := h (n+m)
  --> C : ℝ;  hC : ∀ (x : E × Space), (1 + ‖x‖) ^ (n + m) * ‖H x.1 x.2‖ ≤ C
  refine ⟨_,hm.mul_const C,fun x y => ?_⟩
  --> x : E;  y : Space  ⊢ (1 + ‖x‖) ^ n * ‖H x y‖ ≤ (fun x => 1) y / (1 + ‖y‖) ^ m * C
  rw [one_div,le_inv_mul_iff₀ (by positivity)]
  --> ⊢ (1 + ‖y‖) ^ m * ((1 + ‖x‖) ^ n * ‖H x y‖) ≤ C
  refine le_trans ?_ (hC (x,y))
  --> ⊢ (1 + ‖y‖) ^ m * ((1 + ‖x‖) ^ n * ‖H x y‖) ≤ (1 + ‖(x, y)‖) ^ (n + m) * ‖H (x, y).1 (x, y).2‖
  rw [←mul_assoc,add_comm n,pow_add]
  --> ⊢ (1 + ‖y‖) ^ m * (1 + ‖x‖) ^ n * ‖H x y‖ ≤ (1 + ‖(x, y)‖) ^ m * (1 + ‖(x, y)‖) ^ n * ‖H (x, y).1 (x, y).2‖
  gcongr
  --> ⊢ ‖y‖ ≤ ‖(x, y)‖
  exacts [norm_snd_le (x,y),norm_fst_le (x,y)]
theorem Dif.int [FiniteDimensional ℝ E] {H : E × Space → ℝ} (a : Dif H) : Dif (fun x => ∫ y, H (x,y)) ∧ ∀ v x, pd v (fun x => ∫ y, H (x,y)) x = ∫ y, pd (v,0) H (x,y) := by
  borelize E
  --> this✝¹ : MeasurableSpace E;  this✝ : BorelSpace E
  let D (x : E) (y : Space) := fderiv ℝ H (x,y) ∘L .inl ℝ E Space
  have b0 := bnd (H:=fun x y => H (x,y)) fun n => (a.t.decay n).imp fun C h x => (h x).1
  --> b0 : ∀ (n : ℕ), ∃ b, Integrable b volume ∧ ∀ (x : E) (y : Space), (1 + ‖x‖) ^ n * ‖H (x, y)‖ ≤ b y
  have b1 := bnd (H:=D) fun n => (a.t.decay n).imp fun C h x => le_trans (by
    --> n : ℕ;  C : ℝ;  h : ∀ (x : E × Space), (1 + ‖x‖) ^ n * |H x| ≤ C ∧ (1 + ‖x‖) ^ n * ‖fderiv ℝ H x‖ ≤ C
    --> x : E × Space  ⊢ (1 + ‖x‖) ^ n * ‖D x.1 x.2‖ ≤ (1 + ‖x‖) ^ n * ‖fderiv ℝ H x‖
    gcongr; simp only [D]; grw [ContinuousLinearMap.opNorm_comp_le,ContinuousLinearMap.norm_inl_le_one]; simp) (h x).2
  --> b1 : ∀ (n : ℕ), ∃ b, Integrable b volume ∧ ∀ (x : E) (y : Space), (1 + ‖x‖) ^ n * ‖D x y‖ ≤ b y
  have m1 x : AEStronglyMeasurable (D x) := ((continuous_id.clm_comp_const _).measurable.comp ((measurable_fderiv ℝ H).comp (by fun_prop : Measurable fun y : Space => (x,y)))).aestronglyMeasurable
  have i0 x : Integrable fun y => H (x,y) := by
    obtain ⟨b,i,h⟩ := b0 0
    --> b : Space → ℝ;  i : Integrable b volume;  h : ∀ (x : E) (y : Space), (1 + ‖x‖) ^ 0 * ‖H (x, y)‖ ≤ b y
    exact i.mono' (a.d.continuous.comp (by fun_prop)).aestronglyMeasurable (.of_forall (by simpa using h x))
  obtain ⟨b,i,h⟩ := b1 0
  --> b : Space → ℝ;  i : Integrable b volume;  h : ∀ (x : E) (y : Space), (1 + ‖x‖) ^ 0 * ‖D x y‖ ≤ b y
  simp only [pow_zero,one_mul] at h
  --> h : ∀ (x : E) (y : Space), ‖D x y‖ ≤ b y
  have d x : HasFDerivAt (fun x => ∫ y, H (x,y)) (∫ y, D x y) x :=
    hasFDerivAt_integral_of_dominated_of_fderiv_le Filter.univ_mem (.of_forall fun z => (i0 z).1) (i0 x) (m1 x)
      (.of_forall fun y z _ => h z y) i (.of_forall fun y z _ => (a.d _).hasFDerivAt.comp z (hasFDerivAt_prodMk_left z y))
  refine ⟨⟨.of_fderiv (fun x => (d x).differentiableAt) fun n => ?_,fun x => (d x).differentiableAt⟩,fun v x => ?_⟩
  --> n : ℕ
  --> ⊢ ∃ C, ∀ (x : E), (1 + ‖x‖) ^ n * (|∫ (y : Space), H (x, y)| + ‖fderiv ℝ (fun x => ∫ (y : Space), H (x, y)) x‖) ≤ C
  · obtain ⟨b,i,h⟩ := b0 n
    --> i✝ : Integrable b✝ volume;  h✝ : ∀ (x : E) (y : Space), ‖D x y‖ ≤ b✝ y
    --> h : ∀ (x : E) (y : Space), (1 + ‖x‖) ^ n * ‖H (x, y)‖ ≤ b y
    obtain ⟨b',i',h'⟩ := b1 n
    --> b' : Space → ℝ;  i' : Integrable b' volume
    --> h' : ∀ (x : E) (y : Space), (1 + ‖x‖) ^ n * ‖D x y‖ ≤ b' y
    refine ⟨(∫ y,b y)+∫ y,b' y,fun x => ?_⟩
    --> x : E  ⊢ … ≤ (∫ (y : Space), b y) + ∫ (y : Space), b' y
    rw [(d x).fderiv,←Real.norm_eq_abs]
    --> ⊢ (1 + ‖x‖) ^ n * (‖∫ (y : Space), H (x, y)‖ + ‖∫ (y : Space), D x y‖) ≤ …
    grw [norm_integral_le_integral_norm,norm_integral_le_integral_norm]
    --> ⊢ (1 + ‖x‖) ^ n * ((∫ (a : Space), ‖H (x, a)‖) + ∫ (a : Space), ‖D x a‖) ≤ …
    rw [mul_add,←integral_const_mul,←integral_const_mul]
    --> ⊢ (∫ (a : Space), (1 + ‖x‖) ^ n * ‖H (x, a)‖) + ∫ (a : Space), (1 + ‖x‖) ^ n * ‖D x a‖ ≤ …
    exact add_le_add (integral_mono_of_nonneg (.of_forall fun y => by dsimp; positivity) i (.of_forall (h x))) (integral_mono_of_nonneg (.of_forall fun y => by dsimp only [Pi.zero_apply]; positivity) i' (.of_forall (h' x)))
  --> v x : E
  · rw [pd,(d x).fderiv,ContinuousLinearMap.integral_apply (i.mono' (m1 x) (.of_forall (h x)))]; /-> ⊢ ∫ (x_1 : Space), (D x x_1) v ∂volume = ∫ (y : Space), pd (v, 0) H (x, y) -/ rfl
variable [MeasureSpace E] [BorelSpace E] [FiniteDimensional ℝ E] [(volume : Measure E).IsAddHaarMeasure]
@[fun_prop] theorem Dif.r (h : Dif f) : Rapid f := h.t.rapid
theorem Dif.p (h : Dif f) (v) : Rapid (pd v f) := Rapid.pd h.t v
@[fun_prop] theorem rA (a : Rapid f) (b : Rapid g) : Rapid (f+g) := a.add b
@[fun_prop] theorem rB (a : Rapid f) (b : Rapid g) : Rapid (f-g) := a.sub b
@[fun_prop] theorem rN (a : Rapid f) : Rapid (-f) := a.neg
@[fun_prop] theorem rS (c : ℝ) (a : Rapid f) : Rapid (c•f) := a.const_mul c
@[fun_prop] theorem rM (b : Slow g) (a : Rapid f) : Rapid (g*f) := a.slow_mul b
def ip (f g : E → ℝ) := ∫ x, f x*g x
theorem ipc (f g : E → ℝ) : ip f g = ip g f := by simp [ip,mul_comm]
theorem ip0 (f : E → ℝ) : 0 ≤ ip f f := integral_nonneg fun _ => mul_self_nonneg _
theorem ii (a : Rapid f) (b : Rapid g) : Integrable fun x => f x*g x := by fun_prop
theorem ipm (w f g : E → ℝ) : ip (w*f) g = ip f (w*g) := by unfold ip; congr 1; ext; simp; /-> x✝ : E  ⊢ w x✝ * f x✝ * g x✝ = f x✝ * (w x✝ * g x✝) -/ ring
theorem ipsq (f : E → ℝ) : ∫ x,f x^2 = ip f f := by simp [ip,sq]
theorem ipw (w f : E → ℝ) : ∫ x,w x*f x^2 = ip (w*f) f := by simp [ip,sq,mul_assoc]
theorem ipw0 {w : E → ℝ} (h : ∀ x,0 ≤ w x) (f : E → ℝ) : 0 ≤ ip (w*f) f := by rw [←ipw]; /-> ⊢ 0 ≤ ∫ (x : E), w x * f x ^ 2 -/ exact integral_nonneg fun x => mul_nonneg (h x) (sq_nonneg _)
@[simp] theorem ipz : ip 0 f = 0 := by simp [ip]
@[simp] theorem ipz' : ip f 0 = 0 := by simp [ip]
theorem ipS (c:ℝ) : ip (c•f) g = c*ip f g := by simp [ip,mul_assoc,integral_const_mul]
theorem ipS' (c:ℝ) : ip g (c•f) = c*ip g f := by rw [ipc,ipS,ipc]
theorem ipN : ip (-f) g = -ip f g := by simpa using ipS (-1) (f:=f) (g:=g)
theorem ipN' : ip g (-f) = -ip g f := by rw [ipc,ipN,ipc]
theorem ipAr (a : Rapid f) (b : Rapid g) (c : Rapid h) : ip (f+g) h = ip f h+ip g h := by simp [ip,add_mul,integral_add (ii a c) (ii b c)]
theorem ipA (a : Dif f) (b : Dif g) (c : Dif h) : ip (f+g) h = ip f h+ip g h := ipAr a.r b.r c.r
theorem ipA' (a : Dif f) (b : Dif g) (c : Dif h) : ip h (f+g) = ip h f+ip h g := by simp only [ipc h,ipA a b c]
theorem ipB (a : Dif f) (b : Dif g) (c : Dif h) : ip (f-g) h = ip f h-ip g h := by rw [sub_eq_add_neg,ipA a b.neg c,ipN]; /-> ⊢ ip f h + -ip g h = ip f h - ip g h -/ rfl
theorem ipB' (a : Dif f) (b : Dif g) (c : Dif h) : ip h (f-g) = ip h f-ip h g := by simp only [ipc h,ipB a b c]
theorem ipSum {ι} (s : Finset ι) {u : ι → E → ℝ} (a : ∀ i∈s, Dif (u i)) (c : Dif h) : ip (∑ i∈s,u i) h = ∑ i∈s,ip (u i) h := by
  simp only [ip,Finset.sum_apply,Finset.sum_mul]; /-> ⊢ ∫ (x : E), ∑ i ∈ s, u i x * h x = ∑ i ∈ s, ∫ (x : E), u i x * h x -/ exact integral_finsetSum _ fun i hi => ii (a i hi).r c.r
theorem ipSum' {ι} (s : Finset ι) {u : ι → E → ℝ} (a : ∀ i∈s, Dif (u i)) (c : Dif h) : ip h (∑ i∈s,u i) = ∑ i∈s,ip h (u i) := by simp only [ipc h,ipSum s a c]
theorem cs (a : Dif f) (b : Dif g) : ip f g^2 ≤ ip f f*ip g g := by
  have := cauchy_schwarz a.r.memLp b.r.memLp; /-> this : (∫ (x : E), f x * g x) ^ 2 ≤ (∫ (x : E), f x ^ 2) * ∫ (x : E), g x ^ 2 -/ rwa [ipsq,ipsq] at this
/-- symmetric bilinear forms -/
structure BF (B : (E → ℝ) → (E → ℝ) → ℝ) : Prop where
  c : ∀ {f g}, Dif f → Dif g → B f g = B g f
  a : ∀ {f g h}, Dif f → Dif g → Dif h → B (f+g) h = B f h+B g h
  s : ∀ {f g} (t:ℝ), B (t•f) g = t*B f g
namespace BF
variable {B C : (E → ℝ) → (E → ℝ) → ℝ} (H : BF B)
include H
theorem a' (a : Dif f) (b : Dif g) (c : Dif h) : B h (f+g) = B h f+B h g := by rw [H.c c (a.add b),H.a a b c,H.c a c,H.c b c]
theorem s' (t:ℝ) (a : Dif f) (c : Dif h) : B h (t•f) = t*B h f := by rw [H.c c (a.smul t),H.s,H.c a c]
theorem n : B (-f) g = -B f g := by simpa using H.s (-1) (f:=f) (g:=g)
theorem z : B 0 g = 0 := by simpa using H.s 0 (f:=g) (g:=g)
theorem n' (a : Dif f) (c : Dif h) : B h (-f) = -B h f := by simpa using H.s' (-1) a c
theorem b (a : Dif f) (b : Dif g) (c : Dif h) : B (f-g) h = B f h-B g h := by rw [sub_eq_add_neg,H.a a b.neg c,H.n]; /-> ⊢ B f h + -B g h = B f h - B g h -/ rfl
theorem sq (t:ℝ) (a : Dif f) (b : Dif g) : B (f+t•g) (f+t•g) = B f f+2*t*B g f+t^2*B g g := by
  rw [H.a a (b.smul t) (a.add (b.smul t)),H.s,H.a' a (b.smul t) a,H.a' a (b.smul t) b,H.s' t b a,H.s' t b b,H.c a b]; /-> ⊢ B f f + t * B g f + t * (B g f + t * B g g) = B f f + 2 * t * B g f + t ^ 2 * B g g -/ ring
theorem sq1 (a : Dif f) (b : Dif g) : B (f+g) (f+g) = B f f+2*B g f+B g g := by simpa using H.sq 1 a b
theorem sq2 (a : Dif f) (b : Dif g) : B (f-g) (f-g) = B f f-2*B g f+B g g := by simpa [sub_eq_add_neg] using H.sq (-1) a b
theorem add (G : BF C) : BF fun f g => B f g+C f g := ⟨fun a b => by rw [H.c a b,G.c a b],fun a b c => by rw [H.a a b c,G.a a b c]; ring,fun t => by rw [H.s,G.s]; /-> ⊢ t * B f✝ g✝ + t * C f✝ g✝ = t * (B f✝ g✝ + C f✝ g✝) -/ ring⟩
theorem mul (r:ℝ) : BF fun f g => r*B f g := ⟨fun a b => by rw [H.c a b],fun a b c => by rw [H.a a b c]; ring,fun t => by rw [H.s]; /-> ⊢ r * (t * B f✝ g✝) = t * (r * B f✝ g✝) -/ ring⟩
end BF
theorem bI : BF (ip (E:=E)) := ⟨fun _ _ => ipc _ _,ipA,ipS⟩
theorem bW {w : E → ℝ} (s : Slow w) : BF fun f g => ip (w*f) g := ⟨fun _ _ => by rw [ipm,ipc],fun a b c => by rw [mul_add,ipAr (rM s a.r) (rM s b.r) c.r],fun t => by rw [mul_smul_comm,ipS]⟩
theorem bD (v : E) : BF fun f g => ip (pd v f) (pd v g) := ⟨fun _ _ => ipc _ _,fun a b c => by rw [pdA v a b,ipAr (a.p v) (b.p v) (c.p v)],fun t => by rw [pdS,ipS]⟩
theorem young {r:ℝ} (h : 0<r) (t:ℝ) (a : Dif f) (b : Dif g) : 0 ≤ r*ip f f+2*t*ip g f+t^2*ip g g/r := by
  have := mul_nonneg h.le (ip0 (f+(t/r)•g)); rw [bI.sq _ a b] at this
  --> this : 0 ≤ r * (ip f f + 2 * (t / r) * ip g f + (t / r) ^ 2 * ip g g)
  refine this.trans_eq ?_; /-> ⊢ r * (ip f f + 2 * (t / r) * ip g f + (t / r) ^ 2 * ip g g) = r * ip f f + 2 * t * ip g f + t ^ 2 * ip g g / r -/ field_simp
def nr (f : E → ℝ) := √(ip f f)
theorem nr0 (f : E → ℝ) : 0 ≤ nr f := Real.sqrt_nonneg _
theorem nr2 (f : E → ℝ) : ip f f = nr f^2 := (Real.sq_sqrt (ip0 f)).symm
theorem cs' (a : Dif f) (b : Dif g) : |ip f g| ≤ nr f*nr g := by rw [nr,nr,←Real.sqrt_mul (ip0 f)]; /-> ⊢ |ip f g| ≤ √(ip f f * ip g g) -/ exact Real.abs_le_sqrt (cs a b)
theorem nrA (a : Dif f) (b : Dif g) : nr (f+g) ≤ nr f+nr g := by
  refine Real.sqrt_le_iff.2 ⟨add_nonneg (nr0 f) (nr0 g),?_⟩
  --> ⊢ ip (f + g) (f + g) ≤ (nr f + nr g) ^ 2
  rw [bI.sq1 a b,nr2,nr2]; /-> ⊢ nr f ^ 2 + 2 * ip g f + nr g ^ 2 ≤ (nr f + nr g) ^ 2 -/ linarith [(abs_le.1 (cs' b a)).2]
theorem nrle {e:ℝ} (h : nr f ≤ e) : ip f f ≤ e^2 := by rw [nr2]; /-> ⊢ nr f ^ 2 ≤ e ^ 2 -/ exact pow_le_pow_left₀ (nr0 f) h 2
theorem nrS (t:ℝ) : nr (t•f) = |t| *nr f := by rw [nr,ipS,ipS',←mul_assoc,Real.sqrt_mul (mul_self_nonneg t),Real.sqrt_mul_self_eq_abs,nr]
@[fun_prop] structure Pot (w : E → ℝ) : Prop where
  t : Tempered w
  d : Differentiable ℝ w
theorem Pot.s (h : Pot f) : Slow f := by have := h.t; /-> this : Tempered f -/ fun_prop
@[fun_prop] theorem Dif.pot (b : Pot g) (a : Dif f) : Dif (g*f) := a.mul b.t b.d
end
notation "F1" => Space → ℝ
notation "Fn" N:max => Config N → ℝ
variable {N : ℕ} {F G : Fn N} {f g c : F1} {i j : Fin N}
def at1 (i : Fin N) (f : F1) : Fn N := fun x => f (x i)
def R (i : Fin N) (f g : F1) (F : Fn N) : Fn N := fun x => f (x i)*∫ y,g y*F (update x i y)
def pm (σ : Equiv.Perm (Fin N)) (F : Fn N) : Fn N := fun x => F (x∘σ)
def sw (i j : Fin N) (F : Fn N) : Fn N := pm (Equiv.swap i j) F
@[fun_prop] theorem Pot.at1 (h : Pot f) (i : Fin N) : Pot (at1 i f) := ⟨h.t.comp (.apply i),h.d.comp (by fun_prop)⟩
@[fun_prop] theorem Dif.pm (σ) (h : Dif F) : Dif (pm σ F) := h.comp (.perm σ) (by unfold Function.comp; /-> ⊢ Differentiable ℝ fun x x_1 => x (σ x_1) -/ fun_prop)
@[fun_prop] theorem Dif.sw (h : Dif F) : Dif (sw i j F) := h.pm _
theorem ipP (σ) (F G : Fn N) : ip (pm σ F) (pm σ G) = ip F G := Antisymmetry.integral_permute σ fun x => F x*G x
theorem pdP (σ : Equiv.Perm (Fin N)) (i k) : pd (unitOf (σ i) k) (pm σ F) = pm σ (pd (unitOf i k) F) := funext (Antisymmetry.pd_permute σ F i k)
theorem pmR (σ : Equiv.Perm (Fin N)) : pm σ (R i f g F) = R (σ i) f g (pm σ F) := by
  ext x; /-> x : Config N  ⊢ pm σ (R i f g F) x = R (σ i) f g (pm σ F) x -/ simp [pm,R,update_comp_equiv]
theorem dU (i : Fin N) : Differentiable ℝ fun p : Config N × Space => update p.1 i p.2 := by
  refine differentiable_pi.2 fun j => ?_
  --> j : Fin N  ⊢ Differentiable ℝ fun x => update x.1 i x.2 j
  by_cases h : j=i <;> simp [h]; /-> h : ¬j = i  ⊢ Differentiable ℝ fun x => x.1 j -/ fun_prop
theorem tU (i : Fin N) : Tempered fun p : Config N × Space => update p.1 i p.2 := by
  refine Tempered.pi fun j => ?_
  --> j : Fin N  ⊢ Tempered fun x => update x.1 i x.2 j
  by_cases h : j=i <;> simp [h] <;> fun_prop
theorem prU (i : Fin N) : Proper fun p : Config N × Space => (update p.1 i p.2,(p.1 i,p.2)) := by
  refine proper_of ((tU i).prodMk (by fun_prop)) fun p => ?_
  --> p : Config N × Space  ⊢ ‖p‖ ≤ ‖(update p.1 i p.2, p.1 i, p.2)‖
  refine max_le ((pi_norm_le_iff_of_nonneg (norm_nonneg _)).2 fun j => ?_) (by simp)
  --> j : Fin N  ⊢ ‖p.1 j‖ ≤ ‖(update p.1 i p.2, p.1 i, p.2)‖
  by_cases h : j=i
  --> h : j = i
  · simp [h]
  --> h : ¬j = i
  · exact le_max_of_le_left (by simpa [h] using norm_le_pi_norm (update p.1 i p.2) j)
theorem Dif.pr (a : Dif f) (b : Dif g) : Dif fun p : Space × Space => f p.1*g p.2 := a.ten b (by fun_prop) (by fun_prop) .id
theorem Req : R i f g F = fun x => ∫ y,F (update x i y)*(f (x i)*g y) := by
  ext x; rw [R,←integral_const_mul]; congr 1; ext; /-> x : Config N;  x✝ : Space  ⊢ f (x i) * (g x✝ * F (update x i x✝)) = F (update x i x✝) * (f (x i) * g x✝) -/ ring
@[fun_prop] theorem Dif.R (a : Dif f) (b : Dif g) (h : Dif F) : Dif (R i f g F) := by
  rw [Req]; /-> ⊢ Dif fun x => ∫ (y : Space), F (update x i y) * (f (x i) * g y) -/ exact (h.ten (a.pr b) (dU i) (by fun_prop) (prU i)).int.1
theorem pdR (a : Dif f) (b : Dif g) (h : Dif F) (n : i≠j) (k) : pd (unitOf j k) (R i f g F) = R i f g (pd (unitOf j k) F) := by
  rw [Req,Req]; ext x
  --> x : Config N
  --> ⊢ pd (unitOf j k) (fun x => ∫ (y : Space), F (update x i y) * (f (x i) * g y)) x = ∫ (y : Space), pd (unitOf j k) F (update x i y) * (f (x i) * g y)
  refine ((h.ten (a.pr b) (dU i) (by fun_prop) (prU i)).int.2 _ x).trans ?_
  --> ⊢ ∫ (y : Space), pd (unitOf j k, 0) (fun x => F (update x.1 i x.2) * (f (x.1 i, x.2).1 * g (x.1 i, x.2).2)) (x, y) = …
  congr 1; ext y
  --> y : Space
  --> ⊢ pd (unitOf j k, 0) (fun x => F (update x.1 i x.2) * (f (x.1 i, x.2).1 * g (x.1 i, x.2).2)) (x, y) = pd (unitOf j k) F (update x i y) * (f (x i) * g y)
  refine pd_ten h (a.pr b) (dU i) (B:=fun p : Config N × Space => (p.1 i,p.2)) (by fun_prop) (fun p t => ?_) (fun p t => by simp [unitOf,n]) (x,y)
  --> p : Config N × Space;  t : ℝ
  --> ⊢ update (p + t • (unitOf j k, 0)).1 i (p + t • (unitOf j k, 0)).2 = update p.1 i p.2 + t • unitOf j k
  funext l; /-> l : Fin N  ⊢ update (p + t • (unitOf j k, 0)).1 i (p + t • (unitOf j k, 0)).2 l = (update p.1 i p.2 + t • unitOf j k) l -/ by_cases e : l=i <;> simp [e,unitOf,n]
theorem rU (h : Rapid F) (x i) : Rapid fun y => F (update x i y) := h.comp (.update x i)
theorem Dif.up (h : Dif F) (x i) : Dif fun y => F (update x i y) := h.comp (.update x i) ((dU i).comp (by fun_prop : Differentiable ℝ fun y : Space => (x,y)))
theorem rR (a : Dif f) (b : Dif g) (h : Rapid F) : Rapid (R i f g F) := by
  rw [Req]
  --> ⊢ Rapid fun x => ∫ (y : Space), F (update x i y) * (f (x i) * g y)
  have H := (h.tensor (a.pr b).r).comp (prU i)
  --> H : Rapid fun x => F (update x.1 i x.2, x.1 i, x.2).1 * (f (update x.1 i x.2, x.1 i, x.2).2.1 * g (update x.1 i x.2, x.1 i, x.2).2.2)
  refine ⟨(H.measurable.stronglyMeasurable.integral_prod_right').measurable,fun m => ?_⟩
  --> m : ℕ
  --> ⊢ ∃ C, ∀ (x : Config N), (1 + ‖x‖) ^ m * |∫ (y : Space), F (update x i y) * (f (x i) * g y)| ≤ C
  obtain ⟨b,hb,k⟩ := bnd (H:=fun x y => F (update x i y)*(f (x i)*g y)) H.decay m
  --> b : Space → ℝ;  hb : Integrable b volume
  --> k : ∀ (x : Fin N → Space) (y : Space), (1 + ‖x‖) ^ m * ‖F (update x i y) * (f (x i) * g y)‖ ≤ b y
  refine ⟨∫ y,b y,fun x => ?_⟩
  --> x : Config N
  --> ⊢ (1 + ‖x‖) ^ m * |∫ (y : Space), F (update x i y) * (f (x i) * g y)| ≤ ∫ (y : Space), b y
  grw [abs_integral_le_integral_abs,←integral_const_mul]
  --> ⊢ ∫ (a : Space), (1 + ‖x‖) ^ m * |F (update x i a) * (f (x i) * g a)| ≤ ∫ (y : Space), b y
  exact integral_mono_of_nonneg (.of_forall fun y => by dsimp; positivity) hb (.of_forall (k x))
theorem fub1 (i : Fin N) (a : Rapid F) (b : Rapid G) : (Slice.one i).Lifts F (fun _ => 0) 0 ∧ ip F G = ∫ x,ip (fun y => F (update x i y)) (fun y => G (update x i y)) ∂(Slice.one i).rest :=
  ⟨.zero,by simpa [ip] using ((Slice.one i).fubini (ii a b)).2.symm⟩
theorem Rup (x) : (fun y => R i f g F (update x i y)) = ip g (fun y => F (update x i y)) • f := by ext; /-> x✝ : Space  ⊢ R i f g F (update x i x✝) = ((ip g fun y => F (update x i y)) • f) x✝ -/ simp [R,ip,mul_comm]
theorem adjr (a : Dif f) (b : Dif g) (h : Rapid F) (k : Rapid G) : ip (R i f g F) G = ip F (R i g f G) := by
  rw [(fub1 i (rR a b h) k).2,(fub1 i h (rR b a k)).2]; congr 1; ext x
  --> x : Config N
  --> ⊢ (ip (fun y => R i f g F (update x i y)) fun y => G (update x i y)) = ip (fun y => F (update x i y)) fun y => R i g f G (update x i y)
  rw [Rup,Rup,ipS,ipS',ipc g,mul_comm]
theorem adj (a : Dif f) (b : Dif g) (h : Dif F) (k : Dif G) : ip (R i f g F) G = ip F (R i g f G) := adjr a b h.r k.r
theorem RR {f' g' : F1} : R i f g (R i f' g' F) = ip g f' • R i f g' F := by
  ext x; simp [R,ip,←mul_assoc,integral_mul_const]; left; /-> x : Config N  ⊢ f (x i) * ∫ (a : Space), g a * f' a = (∫ (x : Space), g x * f' x) * f (x i) -/ ring
theorem RA (b : Dif g) (h : Dif F) (k : Dif G) : R i f g (F+G) = R i f g F+R i f g G := by
  ext x; /-> x : Config N  ⊢ R i f g (F + G) x = (R i f g F + R i f g G) x -/ simp [R,mul_add,integral_add (ii b.r (rU h.r x i)) (ii b.r (rU k.r x i))]
theorem RS (t:ℝ) : R i f g (t•F) = t•R i f g F := by ext x; /-> x : Config N  ⊢ R i f g (t • F) x = (t • R i f g F) x -/ simp [R,mul_left_comm _ t,integral_const_mul]
theorem RN : R i f g (-F) = -R i f g F := by simpa using RS (-1) (F:=F) (i:=i) (f:=f) (g:=g)
@[simp] theorem Rz : R i f g (0 : Fn N) = 0 := by ext; /-> x✝ : Config N  ⊢ R i f g 0 x✝ = 0 x✝ -/ simp [R]
theorem RB (b : Dif g) (h : Dif F) (k : Dif G) : R i f g (F-G) = R i f g F-R i f g G := by rw [sub_eq_add_neg,RA b h k.neg,RN]; /-> ⊢ R i f g F + -R i f g G = R i f g F - R i f g G -/ rfl
theorem RW {w : Fn N} (h : ∀ x y,w (update x i y)=w x) : R i f g (w*F) = w*R i f g F := by ext x; /-> x : Config N  ⊢ R i f g (w * F) x = (w * R i f g F) x -/ simp [R,h,mul_left_comm _ (w x),integral_const_mul]
theorem Rc {f' g' : F1} (n : i≠j) (a : Dif g) (b : Dif g') (h : Dif F) : R i f g (R j f' g' F) = R j f' g' (R i f g F) := by
  ext x
  --> x : Config N  ⊢ R i f g (R j f' g' F) x = R j f' g' (R i f g F) x
  simp only [R,update_of_ne n,update_of_ne n.symm,←integral_const_mul]
  --> ⊢ ∫ (a : Space) (a_1 : Space), f (x i) * (g a * (f' (x j) * (g' a_1 * F (update (update x i a) j a_1)))) = ∫ (a : Space) (a_1 : Space), f' (x j) * (g' a * (f (x i) * (g a_1 * F (update (update x j a) i a_1))))
  rw [integral_integral_swap]
  --> ⊢ ∫ (y : Space) (x_1 : Space), f (x i) * (g x_1 * (f' (x j) * (g' y * F (update (update x i x_1) j y)))) = …
  · congr 1; ext z; congr 1; ext y; rw [update_comm n]; /-> z y : Space  ⊢ f (x i) * (g y * (f' (x j) * (g' z * F (update (update x j z) i y)))) = f' (x j) * (g' z * (f (x i) * (g y * F (update (update x j z) i y)))) -/ ring
  --> ⊢ Integrable (uncurry fun a a_1 => …) (volume.prod volume)
  obtain ⟨C,hC⟩ := h.r.decay 0
  --> C : ℝ;  hC : ∀ (x : Config N), (1 + ‖x‖) ^ 0 * |F x| ≤ C
  have := ((a.r.integrable.mul_prod b.r.integrable).mul_bdd (c:=C) (g:=fun p : Space × Space => F (update (update x i p.1) j p.2)) (h.d.continuous.comp (by fun_prop)).aestronglyMeasurable (.of_forall fun p => by simpa using hC _)).const_mul (f (x i)*f' (x j))
  --> this : Integrable (fun x_1 => f (x i) * f' (x j) * (g x_1.1 * g' x_1.2 * F (update (update x i x_1.1) j x_1.2))) (volume.prod volume)
  exact this.congr (.of_forall fun p => by simp [uncurry]; /-> p : Space × Space  ⊢ f (x i) * f' (x j) * (g p.1 * g' p.2 * F (update (update x i p.1) j p.2)) = f (x i) * (g p.1 * (f' (x j) * (g' p.2 * F (update (update x i p.1) j p.2)))) -/ ring)
theorem RRz (n : i≠j) (a : Dif f) (h : Dif F) (p : sw i j F = -F) : R i f f (R j f f F) = 0 := by
  have e : sw i j (R i f f (R j f f F)) = -R i f f (R j f f F) := by
    unfold sw at *; rw [pmR,pmR,p,RN,RN]; /-> p : pm (Equiv.swap i j) F = -F  ⊢ -R ((Equiv.swap i j) i) f f (R ((Equiv.swap i j) j) f f F) = -R i f f (R j f f F) -/ simp [Rc n a a h]
  have e' : sw i j (R i f f (R j f f F)) = R i f f (R j f f F) := by
    ext x
    --> x : Config N  ⊢ sw i j (R i f f (R j f f F)) x = R i f f (R j f f F) x
    have this (y z : Space) : update (update (x∘Equiv.swap i j) i y) j z = update (update x i y) j z := by
      funext l; simp only [update_apply,comp_apply,Equiv.swap_apply_def]; /-> l : Fin N  ⊢ (if l = j then z else if l = i then y else x (if l = i then j else if l = j then i else l)) = if l = j then z else if l = i then y else x l -/ split_ifs <;> rfl
    simp only [sw,pm,R,this,update_of_ne n.symm,comp_apply,Equiv.swap_apply_left,Equiv.swap_apply_right]
    --> ⊢ f (x j) * ∫ (y : Space), f y * (f (x i) * ∫ (y_1 : Space), f y_1 * F (update (update x i y) j y_1)) = f (x i) * ∫ (y : Space), f y * (f (x j) * ∫ (y_1 : Space), f y_1 * F (update (update x i y) j y_1))
    rw [←integral_const_mul,←integral_const_mul]; congr 1; ext; /-> x✝ : Space  ⊢ f (x j) * (f x✝ * (f (x i) * ∫ (y : Space), f y * F (update (update x i x✝) j y))) = f (x i) * (f x✝ * (f (x j) * ∫ (y : Space), f y * F (update (update x i x✝) j y))) -/ ring
  ext x; have := congrFun (e'.symm.trans e) x; simp at this ⊢; /-> x : Config N;  this : R i f f (R j f f F) x = -R i f f (R j f f F) x  ⊢ R i f f (R j f f F) x = 0 -/ linarith
def kap : ℝ := 0.9999988
def h1 (U f g : F1) := kap/2*∑ k,ip (pd (unit k) f) (pd (unit k) g)+ip (U*f) g
def hf (U : F1) (i : Fin N) (F G : Fn N) := kap/2*∑ k,ip (pd (unitOf i k) F) (pd (unitOf i k) G)+ip (at1 i U*F) G
variable {U : F1}
theorem bH (h : Pot U) (i : Fin N) : BF (hf U i) := by
  unfold hf; simp only [Fin.sum_univ_three]; /-> ⊢ BF fun F G => kap / 2 * (ip (pd (unitOf i 0) F) (pd (unitOf i 0) G) + ip (pd (unitOf i 1) F) (pd (unitOf i 1) G) + ip (pd (unitOf i 2) F) (pd (unitOf i 2) G)) + ip (at1 i U * F) G -/ exact ((((bD _).add (bD _)).add (bD _)).mul _).add (bW (h.at1 i).s)
theorem bH1 (h : Pot U) : BF (h1 U) := by
  unfold h1; simp only [Fin.sum_univ_three]; /-> ⊢ BF fun f g => kap / 2 * (ip (pd (unit 0) f) (pd (unit 0) g) + ip (pd (unit 1) f) (pd (unit 1) g) + ip (pd (unit 2) f) (pd (unit 2) g)) + ip (U * f) g -/ exact ((((bD _).add (bD _)).add (bD _)).mul _).add (bW h.s)
theorem bR (a : Dif c) (i : Fin N) : BF fun F G => ip (R i c c F) G := ⟨fun h k => by rw [adj a a h k,ipc],fun h k l => by rw [RA a h k,ipA (a.R a h) (a.R a k) l],fun t => by rw [RS,ipS]⟩
theorem hfP (σ : Equiv.Perm (Fin N)) (i) (F G) : hf U (σ i) (pm σ F) (pm σ G) = hf U i F G := by
  simp only [hf,pdP,ipP]; rw [←ipP σ (at1 i U*F)]; /-> ⊢ kap / 2 * ∑ x, ip (pd (unitOf i x) F) (pd (unitOf i x) G) + ip (at1 (σ i) U * pm σ F) (pm σ G) = kap / 2 * ∑ k, ip (pd (unitOf i k) F) (pd (unitOf i k) G) + ip (pm σ (at1 i U * F)) (pm σ G) -/ rfl
theorem wR {w : Fn N} (u : Pot w) (e : ∀ x y,w (update x i y)=w x) (a : Dif c) (h : Dif F) (k : Dif G) : ip (w*R i c c F) G = ip (w*F) (R i c c G) := by rw [←RW e,adj a a (h.pot u) k]
theorem hfR (u : Pot U) (n : i≠j) (a : Dif c) (h : Dif F) (k : Dif G) : hf U j (R i c c F) G = hf U j F (R i c c G) := by
  simp only [hf,pdR a a h n,pdR a a k n,adjr a a (h.p _) (k.p _)]
  --> ⊢ kap / 2 * ∑ x, ip (pd (unitOf j x) F) (R i c c (pd (unitOf j x) G)) + ip (at1 j U * R i c c F) G = kap / 2 * ∑ x, ip (pd (unitOf j x) F) (R i c c (pd (unitOf j x) G)) + ip (at1 j U * F) (R i c c G)
  rw [wR (u.at1 j) (by simp [at1,n.symm]) a h k]
/-- integrals of slices -/
def Lf {X} [MeasurableSpace X] (μ : Measure X) (q : X → ℝ) (Q : ℝ) := Integrable q μ ∧ ∫ x,q x ∂μ = Q
section
variable {X : Type*} [MeasurableSpace X] {μ : Measure X} {q r : X → ℝ} {A B : ℝ}
theorem Lf.add (a : Lf μ q A) (b : Lf μ r B) : Lf μ (fun x => q x+r x) (A+B) := ⟨a.1.add b.1,by rw [integral_add a.1 b.1,a.2,b.2]⟩
theorem Lf.mul (a : Lf μ q A) (t:ℝ) : Lf μ (fun x => t*q x) (t*A) := ⟨a.1.const_mul t,by rw [integral_const_mul,a.2]⟩
theorem Lf.le (a : Lf μ q A) (b : Lf μ r B) (h : ∀ x,q x ≤ r x) : A ≤ B := a.2 ▸ b.2 ▸ integral_mono a.1 b.1 h
theorem Lf.eq (a : Lf μ q A) (b : Lf μ r B) (h : ∀ x,q x = r x) : A = B := (a.le b fun x => (h x).le).antisymm (b.le a fun x => (h x).ge)
end
theorem lI (i : Fin N) (a : Rapid F) (b : Rapid G) : Lf (Slice.one i).rest (fun x => ip (fun y => F (update x i y)) (fun y => G (update x i y))) (ip F G) := by
  simpa [ip,Lf] using ((Slice.one i).fubini (ii a b))
theorem lH (u : Pot U) (i : Fin N) (a : Dif F) (b : Dif G) : Lf (Slice.one i).rest (fun x => h1 U (fun y => F (update x i y)) (fun y => G (update x i y))) (hf U i F G) := by
  have e {F : Fn N} (a : Dif F) x k : pd (unit k) (fun y => F (update x i y)) = fun y => pd (unitOf i k) F (update x i y) := by
    ext y; /-> y : Space  ⊢ pd (unit k) (fun y => F (update x i y)) y = pd (unitOf i k) F (update x i y) -/ simpa using (Slice.one i).pd_put a.d x (unit k) y
  have l k := lI i (a.p (unitOf i k)) (b.p (unitOf i k))
  --> l : ∀ (k : Fin 3), Lf (Slice.one i).rest (fun x => ip (fun y => pd (unitOf i k) F (update x i y)) fun y => pd (unitOf i k) G (update x i y)) (ip (pd (unitOf i k) F) (pd (unitOf i k) G))
  have := ((((l 0).add (l 1)).add (l 2)).mul (kap/2)).add (lI i (a.pot (u.at1 i)).r b.r)
  simpa only [h1,hf,Fin.sum_univ_three,e a,e b,Pi.mul_def,at1,update_self] using this
theorem lR (i : Fin N) (h : Dif c) (a : Dif F) : Lf (Slice.one i).rest (fun x => ip c (fun y => F (update x i y))^2) (ip (R i c c F) F) := by
  simpa only [Rup,ipS,sq] using lI i (h.R (i:=i) h a).r a.r
theorem Rpos (i : Fin N) (h : Dif c) (a : Dif F) : 0 ≤ ip (R i c c F) F := (lR i h a).2 ▸ integral_nonneg fun _ => sq_nonneg _
theorem hfc (u : Pot U) (h : Dif c) (hf' : Dif f) (e : ∀ g, Dif g → h1 U c g = ip f g) (a : Dif F) (b : Dif G) : hf U i (R i c c F) G = ip (R i f c F) G :=
  (lH u i (h.R h a) b).eq (lI i (hf'.R h a).r b.r) fun x => by rw [Rup,Rup,(bH1 u).s,ipS,e _ (b.up x i)]
end LN
end
end

-- Module B2
section
noncomputable section
namespace LN
open QM Function
variable {N : ℕ} {F G : Fn N} {f g c U : F1} {i j : Fin N} {u v u' v' : Fn 2} {W : F1} {lam mu : ℝ}
macro "fp" : term => `(by fun_prop)
macro "ipx" loc:(Lean.Parser.Tactic.location)? : tactic => `(tactic| simp (disch := fun_prop) only [ipA,ipA',ipB,ipB',ipS,ipS',ipN,ipN',ipz,ipz'] $[$loc]?)
def Vp (W : F1) (i j : Fin N) : Fn N := fun x => W (x i-x j)
@[fun_prop] theorem Pot.vp (h : Pot W) (i j : Fin N) : Pot (Vp W i j) := ⟨h.t.comp fp,h.d.comp fp⟩
def kp (U c : F1) (lam mu : ℝ) (i : Fin N) (F G : Fn N) := hf U i F G+(-lam)*ip F G+mu*ip (R i c c F) G
structure Ctx (U c : F1) (lam mu : ℝ) : Prop where
  u : Pot U
  d : Dif c
  n : ip c c = 1
  p : ∀ g, Dif g → 0 ≤ h1 U g g+(-lam)*ip g g+mu*ip c g^2
theorem Ctx.b (X : Ctx U c lam mu) (i : Fin N) : BF (kp U c lam mu i) := ((bH X.u i).add (bI.mul _)).add ((bR X.d i).mul _)
theorem Ctx.pos (X : Ctx U c lam mu) (i : Fin N) (a : Dif F) : 0 ≤ kp U c lam mu i F F :=
  le_of_le_of_eq (integral_nonneg fun x => X.p _ (a.up x i)) (((lH X.u i a a).add ((lI i a.r a.r).mul (-lam))).add ((lR i X.d a).mul mu)).2
theorem NN (n : ip c c=1) : R i c c (R i c c F) = R i c c F := by rw [RR,n,one_smul]
theorem pmA (σ) : pm σ (F+G) = pm σ F+pm σ G := rfl
theorem pmB (σ) : pm σ (F-G) = pm σ F-pm σ G := rfl
theorem pmN (σ) : pm σ (-F) = -pm σ F := rfl
theorem pmS (σ) (t:ℝ) : pm σ (t•F) = t•pm σ F := rfl
theorem swA : sw i j (F+G) = sw i j F+sw i j G := rfl
theorem swB : sw i j (F-G) = sw i j F-sw i j G := rfl
theorem swS (t:ℝ) : sw i j (t•F) = t•sw i j F := rfl
theorem swsw : sw i j (sw i j F) = F := by ext x; /-> x : Config N  ⊢ sw i j (sw i j F) x = F x -/ simp [sw,pm,comp_def]
theorem ipsw : ip (sw i j F) G = ip F (sw i j G) := by rw [←ipP (Equiv.swap i j)]; /-> ⊢ ip (pm (Equiv.swap i j) (sw i j F)) (pm (Equiv.swap i j) G) = ip F (sw i j G) -/ exact congrArg (ip · _) swsw
theorem swR {k} : sw i j (R k f g F) = R (Equiv.swap i j k) f g (sw i j F) := pmR _
def tp (f g : F1) : Fn 2 := fun x => f (x 0)*g (x 1)
@[fun_prop] theorem Dif.tp (a : Dif f) (b : Dif g) : Dif (tp f g) := ⟨a.t.pair b.t,(a.d.comp fp).mul (b.d.comp fp)⟩
theorem int2 (f g : F1) : ∫ x : Config 2,f (x 0)*g (x 1) = (∫ x,f x)*∫ x,g x := by
  simpa using integral_fintype_prod_volume_eq_prod (fun i : Fin 2 => ![f,g] i)
theorem iptp {f' g' : F1} : ip (tp f g) (tp f' g') = ip f f'*ip g g' := by unfold ip; rw [←int2]; congr 1; ext; simp only [tp]; ring
theorem swtp : sw 0 1 (tp f g) = tp g f := by ext; /-> x✝ : Config 2  ⊢ sw 0 1 (tp f g) x✝ = tp g f x✝ -/ simp [sw,pm,tp,mul_comm]
theorem R0tp {a b : F1} : R 0 a b (tp f g) = ip b f•tp a g := by ext; simp [R,tp,ip,←mul_assoc,integral_mul_const]; left; /-> x✝ : Config 2  ⊢ a (x✝ 0) * ∫ (a : Space), b a * f a = (∫ (x : Space), b x * f x) * a (x✝ 0) -/ ring
theorem R1tp {a b : F1} : R 1 a b (tp f g) = ip b g•tp f a := by ext x; simp [R,tp,ip,mul_left_comm (b _),integral_const_mul]; /-> x : Config 2  ⊢ a (x 1) * (f (x 0) * ∫ (a : Space), b a * g a) = (∫ (x : Space), b x * g x) * (f (x 0) * a (x 1)) -/ ring
theorem v2 (y : Config 2) : ![y 0,y 1] = y := by funext i; fin_cases i <;> rfl
theorem up0 (y : Config 2) (z) : update y 0 z = ![z,y 1] := by funext i; fin_cases i <;> rfl
theorem up1 (y : Config 2) (z) : update y 1 z = ![y 0,z] := by funext i; fin_cases i <;> rfl
theorem sw2 (y : Config 2) : sw 0 1 u y = u ![y 1,y 0] := congrArg u (by funext i; /-> i : Fin 2  ⊢ (y ∘ ⇑(Equiv.swap 0 1)) i = ![y 1, y 0] i -/ fin_cases i <;> rfl)
section
variable {E : Type*} [NormedAddCommGroup E] [NormedSpace ℝ E] {A B : E → Space}
theorem dv (a : Differentiable ℝ A) (b : Differentiable ℝ B) : Differentiable ℝ fun x => ![A x,B x] := differentiable_pi.2 (Fin.forall_fin_two.2 ⟨a,b⟩)
theorem tv (a : Tempered A) (b : Tempered B) : Tempered fun x => ![A x,B x] := .pi (Fin.forall_fin_two.2 ⟨a,b⟩)
theorem nv (a b : Space) : ‖![a,b]‖ = max ‖a‖ ‖b‖ := le_antisymm ((pi_norm_le_iff_of_nonneg (by positivity)).2 (by simp [Fin.forall_fin_two])) (max_le (norm_le_pi_norm ![a,b] 0) (norm_le_pi_norm ![a,b] 1))
end
def T (u v : Fn 2) : Fn 4 := fun x => u ![x 0,x 2]*v ![x 1,x 3]
theorem prT : Proper fun x : Config 4 => (![x 0,x 2],![x 1,x 3]) := proper_of ((tv fp fp).prodMk (tv fp fp)) fun x => (pi_norm_le_iff_of_nonneg (norm_nonneg _)).2 fun i => by fin_cases i <;> simp [nv]
@[fun_prop] theorem Dif.T (a : Dif u) (b : Dif v) : Dif (T u v) := a.ten b (dv fp fp) (dv fp fp) prT
theorem rT (a : Rapid u) (b : Rapid v) : Rapid (T u v) := (a.tensor b).comp prT
theorem int4 {H : Fn 4} (h : Integrable H) : ∫ x,H x = ∫ y : Config 2,∫ z : Config 2,H ![y 0,y 1,z 0,z 1] := by
  have m := (volume_measurePreserving_sumPiEquivProdPi_symm (fun _ : Fin 2 ⊕ Fin 2 => Space)).trans (volume_measurePreserving_piCongrLeft (fun _ : Fin 4 => Space) (finSumFinEquiv (m:=2) (n:=2)))
  --> m : MeasurePreserving (⇑((MeasurableEquiv.sumPiEquivProdPi fun x => Space).symm.trans (MeasurableEquiv.piCongrLeft (fun x => Space) finSumFinEquiv))) volume volume
  rw [←m.integral_comp']
  --> ⊢ ∫ (x : (Fin 2 → Space) × (Fin 2 → Space)), H (((MeasurableEquiv.sumPiEquivProdPi fun x => Space).symm.trans (MeasurableEquiv.piCongrLeft (fun x => Space) finSumFinEquiv)) x) = …
  refine (integral_prod _ (m.integrable_comp_of_integrable h)).trans ?_
  --> ⊢ ∫ (x : Fin 2 → Space) (y : Fin 2 → Space), (H ∘ ⇑…) (x, y) = …
  congr 1; ext y; congr 1; ext z; refine congrArg H ?_; funext i; /-> y z : Fin 2 → Space;  i : Fin 4  ⊢ … (y, z) i = ![y 0, y 1, z 0, z 1] i -/ fin_cases i <;> rfl
theorem ipT (a : Rapid u) (b : Rapid v) (a' : Rapid u') (b' : Rapid v') : ip (T u v) (T u' v') = ip u u'*ip v v' := by
  rw [←ipP (Equiv.swap 1 2)]; unfold ip pm
  --> ⊢ ∫ (x : Config 4), T u v (x ∘ ⇑(Equiv.swap 1 2)) * T u' v' (x ∘ ⇑(Equiv.swap 1 2)) = (∫ (x : Config 2), u x * u' x) * ∫ (x : Config 2), v x * v' x
  rw [int4 (ii ((rT a b).comp (.perm _)) ((rT a' b').comp (.perm _))),←integral_mul_const]; congr 1; ext y
  --> y : Config 2
  --> ⊢ ∫ (z : Config 2), T u v (![y 0, y 1, z 0, z 1] ∘ ⇑(Equiv.swap 1 2)) * T u' v' (![y 0, y 1, z 0, z 1] ∘ ⇑(Equiv.swap 1 2)) = u y * u' y * ∫ (x : Config 2), v x * v' x
  rw [←integral_const_mul]; congr 1; ext z
  --> z : Config 2  ⊢ … = u y * u' y * (v z * v' z)
  simp [T,Equiv.swap_apply_def,v2]; /-> ⊢ u y * v z * (u' y * v' z) = u y * u' y * (v z * v' z) -/ ring
def Gx (u v : Fn 2) : Fn 2 := fun z => ∫ y,u ![z 0,y]*v ![z 1,y]
theorem exT (a : Rapid u) (b : Rapid v) (a' : Rapid u') : ip (T u v) (sw 2 3 (T u' v)) = ip (Gx u v) (Gx u' v) := by
  unfold ip sw pm
  --> ⊢ ∫ (x : Config 4), T u v x * T u' v (x ∘ ⇑(Equiv.swap 2 3)) = ∫ (x : Config 2), Gx u v x * Gx u' v x
  rw [int4 (ii (rT a b) ((rT a' b).comp (.perm _)))]; congr 1; ext y
  --> y : Config 2
  --> ⊢ ∫ (z : Config 2), T u v ![y 0, y 1, z 0, z 1] * T u' v (![y 0, y 1, z 0, z 1] ∘ ⇑(Equiv.swap 2 3)) = Gx u v y * Gx u' v y
  rw [Gx,Gx,←int2]; congr 1; ext z
  --> z : Config 2  ⊢ … = u ![y 0, z 0] * v ![y 1, z 0] * (u' ![y 0, z 1] * v ![y 1, z 1])
  simp [T,Equiv.swap_apply_def]; /-> ⊢ u ![y 0, z 0] * v ![y 1, z 1] * (u' ![y 0, z 1] * v ![y 1, z 0]) = … -/ ring
theorem pdT0 (a : Dif u) (b : Dif v) (k) : pd (unitOf 0 k) (T u v) = T (pd (unitOf 0 k) u) v := funext <|
  pd_ten a b (dv fp fp) (dv fp fp) (fun x t => by funext i; fin_cases i <;> simp [unitOf]) (by simp [unitOf])
theorem pdT1 (a : Dif u) (b : Dif v) (k) : pd (unitOf 1 k) (T u v) = T u (pd (unitOf 0 k) v) := by
  unfold T; simp only [mul_comm (u _)]
  --> ⊢ (pd (unitOf 1 k) fun x => v ![x 1, x 3] * u ![x 0, x 2]) = fun x => pd (unitOf 0 k) v ![x 1, x 3] * u ![x 0, x 2]
  exact funext <| pd_ten b a (dv fp fp) (dv fp fp) (fun x t => by funext i; fin_cases i <;> simp [unitOf]) (by simp [unitOf])
theorem RT0 : R 0 f g (T u v) = T (R 0 f g u) v := by ext; /-> x✝ : Config 4  ⊢ R 0 f g (T u v) x✝ = T (R 0 f g u) v x✝ -/ simp [R,T,up0,←mul_assoc,integral_mul_const]
theorem RT2 : R 2 f g (T u v) = T (R 1 f g u) v := by ext; simp [R,T,up1,←mul_assoc,integral_mul_const]
theorem RT1 : R 1 f g (T u v) = T u (R 0 f g v) := by ext; simp [R,T,up0,mul_left_comm (g _),integral_const_mul]; /-> x✝ : Config 4  ⊢ f (x✝ 1) * (u ![x✝ 0, x✝ 2] * ∫ (a : Space), g a * v ![a, x✝ 3]) = u ![x✝ 0, x✝ 2] * (f (x✝ 1) * ∫ (y : Space), g y * v ![y, x✝ 3]) -/ ring
theorem RT3 : R 3 f g (T u v) = T u (R 1 f g v) := by ext; simp [R,T,up1,mul_left_comm (g _),integral_const_mul]; ring
theorem UT0 : at1 0 U*T u v = T (at1 0 U*u) v := by ext; simp [T,at1]; /-> x✝ : Config 4  ⊢ U (x✝ 0) * (u ![x✝ 0, x✝ 2] * v ![x✝ 1, x✝ 3]) = U (x✝ 0) * u ![x✝ 0, x✝ 2] * v ![x✝ 1, x✝ 3] -/ ring
theorem UT1 : at1 1 U*T u v = T u (at1 0 U*v) := by ext; simp [T,at1]; /-> x✝ : Config 4  ⊢ U (x✝ 1) * (u ![x✝ 0, x✝ 2] * v ![x✝ 1, x✝ 3]) = u ![x✝ 0, x✝ 2] * (U (x✝ 1) * v ![x✝ 1, x✝ 3]) -/ ring
theorem UT3 : at1 3 U*T u v = T u (at1 1 U*v) := by ext; simp [T,at1]; ring
theorem VT0 : Vp W 0 2*T u v = T (Vp W 0 1*u) v := by ext; simp [T,Vp]; /-> x✝ : Config 4  ⊢ W (x✝ 0 - x✝ 2) * (u ![x✝ 0, x✝ 2] * v ![x✝ 1, x✝ 3]) = W (x✝ 0 - x✝ 2) * u ![x✝ 0, x✝ 2] * v ![x✝ 1, x✝ 3] -/ ring
theorem VT1 : Vp W 1 3*T u v = T u (Vp W 0 1*v) := by ext; simp [T,Vp]; /-> x✝ : Config 4  ⊢ W (x✝ 1 - x✝ 3) * (u ![x✝ 0, x✝ 2] * v ![x✝ 1, x✝ 3]) = u ![x✝ 0, x✝ 2] * (W (x✝ 1 - x✝ 3) * v ![x✝ 1, x✝ 3]) -/ ring
theorem TA : T (u+u') v = T u v+T u' v := by ext; simp [T]; /-> x✝ : Config 4  ⊢ (u ![x✝ 0, x✝ 2] + u' ![x✝ 0, x✝ 2]) * v ![x✝ 1, x✝ 3] = u ![x✝ 0, x✝ 2] * v ![x✝ 1, x✝ 3] + u' ![x✝ 0, x✝ 2] * v ![x✝ 1, x✝ 3] -/ ring
theorem TS (t:ℝ) : T (t•u) v = t•T u v := by ext; simp [T]; /-> x✝ : Config 4  ⊢ t * u ![x✝ 0, x✝ 2] * v ![x✝ 1, x✝ 3] = t * (u ![x✝ 0, x✝ 2] * v ![x✝ 1, x✝ 3]) -/ ring
theorem TS' (t:ℝ) : T u (t•v) = t•T u v := by ext; simp [T]; /-> x✝ : Config 4  ⊢ u ![x✝ 0, x✝ 2] * (t * v ![x✝ 1, x✝ 3]) = t * (u ![x✝ 0, x✝ 2] * v ![x✝ 1, x✝ 3]) -/ ring
theorem ipTd (a : Dif u) (b : Dif v) (a' : Dif u') (b' : Dif v') : ip (T u v) (T u' v') = ip u u'*ip v v' := ipT a.r b.r a'.r b'.r
theorem hfT1 (p : Pot U) (a : Dif u) (b : Dif v) : hf U 1 (T u v) (T u v) = ip u u*hf U 0 v v := by
  simp only [hf,pdT1 a b,UT1,ipT a.r (b.p _) a.r (b.p _),ipTd a (b.pot (p.at1 0)) a b,Fin.sum_univ_three]; /-> ⊢ kap / 2 * (ip u u * ip (pd (unitOf 0 0) v) (pd (unitOf 0 0) v) + ip u u * ip (pd (unitOf 0 1) v) (pd (unitOf 0 1) v) + ip u u * ip (pd (unitOf 0 2) v) (pd (unitOf 0 2) v)) + ip u u * ip (at1 0 U * v) v = ip u u * (kap / 2 * (ip (pd (unitOf 0 0) v) (pd (unitOf 0 0) v) + ip (pd (unitOf 0 1) v) (pd (unitOf 0 1) v) + ip (pd (unitOf 0 2) v) (pd (unitOf 0 2) v)) + ip (at1 0 U * v) v) -/ ring
theorem kpT (X : Ctx U c lam mu) (a : Dif u) (b : Dif v) : kp U c lam mu 0 (T u v) (T u v) = kp U c lam mu 0 u u*ip v v := by
  simp only [kp,hf,pdT0 a b,UT0,RT0,ipT (a.p _) b.r (a.p _) b.r,ipTd (a.pot (X.u.at1 0)) b a b,ipTd a b a b,ipTd (X.d.R X.d a) b a b,Fin.sum_univ_three]; ring
theorem kpX (X : Ctx U c lam mu) (a : Dif u) (b : Dif v) : 0 ≤ kp U c lam mu 0 (T u v) (sw 2 3 (T u v)) := by
  have D := (a.ten b (A:=fun p : Config 2 × Space => ![p.1 0,p.2]) (B:=fun p => ![p.1 1,p.2]) (dv fp fp) (dv fp fp) (proper_of ((tv fp fp).prodMk (tv fp fp)) fun x => max_le ((pi_norm_le_iff_of_nonneg (norm_nonneg _)).2 fun i => by fin_cases i <;> simp only [Prod.norm_mk,nv,le_max_iff] <;> simp) (by simp [nv]))).int
  --> D : (Dif fun x => ∫ (y : Space), u ![(x, y).1 0, (x, y).2] * v ![(x, y).1 1, (x, y).2]) ∧ ∀ (v_1 x : Config 2), pd v_1 (fun x => ∫ (y : Space), u ![(x, y).1 0, (x, y).2] * v ![(x, y).1 1, (x, y).2]) x = ∫ (y : Space), pd (v_1, 0) (fun x => u ![x.1 0, x.2] * v ![x.1 1, x.2]) (x, y)
  have e1 k : pd (unitOf 0 k) (Gx u v) = Gx (pd (unitOf 0 k) u) v := by
    ext x; refine (D.2 _ x).trans ?_; unfold Gx; congr 1; ext y
    --> x : Config 2;  y : Space
    --> ⊢ pd (unitOf 0 k, 0) (fun x => u ![x.1 0, x.2] * v ![x.1 1, x.2]) (x, y) = pd (unitOf 0 k) u ![x 0, y] * v ![x 1, y]
    exact pd_ten a b (dv fp fp) (dv fp fp) (fun x t => by funext i; fin_cases i <;> simp [unitOf]) (by simp [unitOf]) (x,y)
  have e2 : at1 0 U*Gx u v = Gx (at1 0 U*u) v := by ext; /-> x✝ : Config 2  ⊢ (at1 0 U * Gx u v) x✝ = Gx (at1 0 U * u) v x✝ -/ simp [Gx,at1,mul_assoc,integral_const_mul]
  have e3 : R 0 c c (Gx u v) = Gx (R 0 c c u) v := by
    ext x; simp [R,Gx,up0,←integral_const_mul,←integral_mul_const]
    --> x : Config 2
    --> ⊢ ∫ (a : Space) (a_1 : Space), c (x 0) * (c a * (u ![a, a_1] * v ![x 1, a_1])) = ∫ (y : Space) (a : Space), c (x 0) * (c a * u ![a, y]) * v ![x 1, y]
    rw [integral_integral_swap]
    --> ⊢ ∫ (y : Space) (x_1 : Space), c (x 0) * (c x_1 * (u ![x_1, y] * v ![x 1, y])) = …
    · simp only [mul_assoc]
    --> ⊢ Integrable (uncurry fun a a_1 => c (x 0) * (c a * (u ![a, a_1] * v ![x 1, a_1]))) (volume.prod volume)
    obtain ⟨C,hC⟩ := a.r.decay 0
    --> C : ℝ;  hC : ∀ (x : Config 2), (1 + ‖x‖) ^ 0 * |u x| ≤ C
    have := ((X.d.r.integrable.mul_prod (rU b.r ![x 1,0] 1).integrable).mul_bdd (c:=C) (g:=fun p : Space × Space => u ![p.1,p.2]) (a.d.continuous.comp fp).aestronglyMeasurable (.of_forall fun p => by simpa using hC _)).const_mul (c (x 0))
    --> this : Integrable (fun x_1 => c (x 0) * (c x_1.1 * v (update ![x 1, 0] 1 x_1.2) * u ![x_1.1, x_1.2])) (volume.prod volume)
    exact this.congr (.of_forall fun p => by simp only [uncurry,up1,Matrix.cons_val_zero]; /-> p : Space × Space  ⊢ c (x 0) * (c p.1 * v ![x 1, p.2] * u ![p.1, p.2]) = c (x 0) * (c p.1 * (u ![p.1, p.2] * v ![x 1, p.2])) -/ ring)
  have e4 k (H : Fn 4) : pd (unitOf 0 k) (sw 2 3 H) = sw 2 3 (pd (unitOf 0 k) H) := pdP (Equiv.swap 2 3) 0 k
  refine (X.pos 0 (F:=Gx u v) D.1).trans_eq ?_
  --> ⊢ kp U c lam mu 0 (Gx u v) (Gx u v) = kp U c lam mu 0 (T u v) (sw 2 3 (T u v))
  simp only [kp,hf,e1,e2,e3,e4,pdT0 a b,UT0,RT0,exT (a.p _) b.r (a.p _),exT a.r b.r a.r,exT (a.pot (X.u.at1 0)).r b.r a.r,exT (X.d.R X.d a).r b.r a.r]
section
variable {e : Fin 2 → Fin N} (he : Injective e)
def sl (x : Config N) (F : Fn N) : Fn 2 := fun y => F ((Slice.several e he).put x y)
theorem Dif.sl (a : Dif F) (x) : Dif (sl he x F) := by
  let s := Slice.several e he
  refine a.comp (A:=s.put x) ⟨(Tempered.const x).add ((Tempered.clm s.embed).comp (Tempered.id.sub (.const _))),‖s.get‖,fun y => ?_⟩ (by unfold Slice.put; /-> ⊢ Differentiable ℝ fun y => x + s.embed (y - s.get x) -/ fun_prop)
  --> y : Config 2  ⊢ ‖y‖ ≤ ‖s.get‖ * (1 + ‖s.put x y‖)
  linarith [s.norm_le x y,norm_nonneg s.get]
theorem slR (x a) : sl he x (R (e a) f g F) = R a f g (sl he x F) := by
  ext y; simp only [sl,R,Slice.several_put]; congr 2; ext z; congr 2
  --> y : Config 2;  z : Space
  --> ⊢ update ((Slice.several e he).put x y) (e a) z = (Slice.several e he).put x (update y a z)
  exact (Slice.several_put_eq he (fun b => by simp [update_apply,he.eq_iff]) fun j h => by simp [h a,Slice.several_put_other he x y h]).symm
theorem slU (x a) : sl he x (at1 (e a) U*F) = at1 a U*sl he x F := by ext; /-> x✝ : Config 2  ⊢ sl he x (at1 (e a) U * F) x✝ = (at1 a U * sl he x F) x✝ -/ simp [sl,at1]
theorem slV (x) : sl he x (Vp W (e 0) (e 1)*F) = Vp W 0 1*sl he x F := by ext; /-> x✝ : Config 2  ⊢ sl he x (Vp W (e 0) (e 1) * F) x✝ = (Vp W 0 1 * sl he x F) x✝ -/ simp [sl,Vp]
theorem slw (x) : sl he x (sw (e 0) (e 1) F) = sw 0 1 (sl he x F) := by ext; /-> x✝ : Config 2  ⊢ sl he x (sw (e 0) (e 1) F) x✝ = sw 0 1 (sl he x F) x✝ -/ simp [sl,sw,pm,Slice.several_swap]
theorem sI (a : Rapid F) (b : Rapid G) : Lf (Slice.several e he).rest (fun x => ip (sl he x F) (sl he x G)) (ip F G) := (Slice.several e he).fubini (ii a b)
theorem sH (u : Pot U) (i) (a : Dif F) (b : Dif G) : Lf (Slice.several e he).rest (fun x => hf U i (sl he x F) (sl he x G)) (hf U (e i) F G) := by
  have q {F : Fn N} (a : Dif F) x k : pd (unitOf i k) (sl he x F) = sl he x (pd (unitOf (e i) k) F) := by
    ext y; unfold sl; /-> y : Config 2  ⊢ pd (unitOf i k) (fun y => F ((Slice.several e he).put x y)) y = pd (unitOf (e i) k) F ((Slice.several e he).put x y) -/ simpa using (Slice.several e he).pd_put a.d x (unitOf i k) y
  have l k := sI he (a.p (unitOf (e i) k)) (b.p (unitOf (e i) k))
  --> l : ∀ (k : Fin 3), Lf (Slice.several e he).rest (fun x => ip (sl he x (pd (unitOf (e i) k) F)) (sl he x (pd (unitOf (e i) k) G))) (ip (pd (unitOf (e i) k) F) (pd (unitOf (e i) k) G))
  have := ((((l 0).add (l 1)).add (l 2)).mul (kap/2)).add (sI he (a.pot (u.at1 (e i))).r b.r)
  simpa only [hf,Fin.sum_univ_three,q a,q b,slU] using this
end
theorem slT (x) : sl (e:=![0,2]) (by decide) x (T u v) = v ![x 1,x 3]•u := by
  ext y; have : (Slice.several (![0,2] : Fin 2 → Fin 4) (by decide)).put x y = ![y 0,x 1,y 1,x 3] := Slice.several_put_eq _ (by simp [Fin.forall_fin_two]) (by intro j; /-> y : Config 2;  j : Fin 4  ⊢ (∀ (a : Fin (Nat.succ 1)), j ≠ ![0, 2] a) → ![y 0, x 1, y 1, x 3] j = x j -/ fin_cases j <;> simp [Fin.forall_fin_two])
  --> y : Config 2  ⊢ sl ⋯ x (T u v) y = (v ![x 1, x 3] • u) y
  simp [sl,T,this,v2,mul_comm]
def Act (U : F1) (a b l : ℝ) (u k : Fn 2) := ∀ G, Dif G → a*hf U 0 u G+b*hf U 1 u G+l*ip u G = ip k G
theorem Act.lift {a b l} {q : Fn 4} (h : Act U a b l u u') (p : Pot U) (d : Dif u) (d' : Dif u') (dv : Dif v) (dq : Dif q) : a*hf U 0 (T u v) q+b*hf U 2 (T u v) q+l*ip (T u v) q = ip (T u' v) q := by
  have he : Injective (![0,2] : Fin 2 → Fin 4) := by decide
  refine ((((sH he p 0 (d.T dv) dq).mul a).add ((sH he p 1 (d.T dv) dq).mul b)).add ((sI he (d.T dv).r dq.r).mul l)).eq (sI he (d'.T dv).r dq.r) fun x => ?_
  --> x : Config 4
  --> ⊢ a * hf U 0 (sl he x (T u v)) (sl he x q) + b * hf U 1 (sl he x (T u v)) (sl he x q) + l * ip (sl he x (T u v)) (sl he x q) = ip (sl he x (T u' v)) (sl he x q)
  simp only [slT,(bH p _).s,ipS,←h _ (dq.sl he x)]; /-> ⊢ a * (v ![x 1, x 3] * hf U 0 u (sl he x q)) + b * (v ![x 1, x 3] * hf U 1 u (sl he x q)) + l * (v ![x 1, x 3] * ip u (sl he x q)) = v ![x 1, x 3] * (a * hf U 0 u (sl he x q) + b * hf U 1 u (sl he x q) + l * ip u (sl he x q)) -/ ring
structure LD where
  (U x y : F1)
  (a b e : ℝ)
  u : Pot U
  dx : Dif x
  dy : Dif y
def LD.L (D : LD) (j : Fin N) (v : Fn N) := ip (at1 j D.U*v) v+D.a⁻¹*ip (R j D.x D.x v) v+D.b⁻¹*ip (R j D.y D.y v) v+(-D.e)*ip v v
def CV (U c W : F1) (D : LD) (p a b l : ℝ) (i j : Fin N) := ∀ v s : Fn N, Dif v → Dif s → R i c c v = v → R j c c v = 0 → R i c c s = 0 → R j c c s = 0 → (p=0 ∨ sw i j s = p•s) →
  D.L j v ≤ ip (Vp W i j*(v+p•sw i j v+s)) (v+p•sw i j v+s)+a*hf U i s s+b*hf U j s s+l*ip s s
theorem CV.lift {D p a b l} (h : CV U c W D p a b l (0:Fin 2) 1) (u : Pot U) (w : Pot W) (e : Fin 2 → Fin N) (he : Injective e) : CV U c W D p a b l (e 0) (e 1) := by
  intro v s dv ds h1 h2 h3 h4 h5
  --> v s : Config N → ℝ;  dv : Dif v;  ds : Dif s;  h1 : R (e 0) c c v = v;  h2 : R (e 1) c c v = 0
  --> h3 : R (e 0) c c s = 0;  h4 : R (e 1) c c s = 0;  h5 : p = 0 ∨ sw (e 0) (e 1) s = p • s
  --> ⊢ D.L (e 1) v ≤ ip (Vp W (e 0) (e 1) * (v + p • sw (e 0) (e 1) v + s)) (v + p • sw (e 0) (e 1) v + s) + a * hf U (e 0) s s + b * hf U (e 1) s s + l * ip s s
  have d : Dif (v+p•sw (e 0) (e 1) v+s) := fp
  refine ((((sI he (dv.pot (D.u.at1 _)).r dv.r).add ((sI he (D.dx.R D.dx dv).r dv.r).mul _)).add ((sI he (D.dy.R D.dy dv).r dv.r).mul _)).add ((sI he dv.r dv.r).mul _)).le ((((sI he (d.pot (w.vp _ _)).r d.r).add ((sH he u 0 ds ds).mul _)).add ((sH he u 1 ds ds).mul _)).add ((sI he ds.r ds.r).mul _)) fun x => ?_
  --> x : Config N
  --> ⊢ ip (sl he x (at1 (e 1) D.U * v)) (sl he x v) + D.a⁻¹ * ip (sl he x (R (e 1) D.x D.x v)) (sl he x v) + D.b⁻¹ * ip (sl he x (R (e 1) D.y D.y v)) (sl he x v) + -D.e * ip (sl he x v) (sl he x v) ≤ ip (sl he x …) (sl he x (v + p • sw (e 0) (e 1) v + s)) + a * hf U 0 (sl he x s) (sl he x s) + b * hf U 1 (sl he x s) (sl he x s) + l * ip (sl he x s) (sl he x s)
  have := h (sl he x v) (sl he x s) (dv.sl he x) (ds.sl he x) (by rw [←slR,h1]) (by rw [←slR,h2]; rfl) (by rw [←slR,h3]; rfl) (by rw [←slR,h4]; rfl) (h5.imp id fun h => by rw [←slw,h]; /-> h : sw (e 0) (e 1) s = p • s  ⊢ sl he x (p • s) = p • sl he x s -/ rfl)
  --> this : D.L 1 (sl he x v) ≤ ip (Vp W 0 1 * (sl he x v + p • sw 0 1 (sl he x v) + sl he x s)) (sl he x v + p • sw 0 1 (sl he x v) + sl he x s) + a * hf U 0 (sl he x s) (sl he x s) + b * hf U 1 (sl he x s) (sl he x s) + l * ip (sl he x s) (sl he x s)
  rw [←slw] at this
  --> this : D.L 1 (sl he x v) ≤ ip (Vp W 0 1 * (sl he x v + p • sl he x (sw (e 0) (e 1) v) + sl he x s)) (sl he x v + p • sl he x (sw (e 0) (e 1) v) + sl he x s) + a * hf U 0 (sl he x s) (sl he x s) + b * hf U 1 (sl he x s) (sl he x s) + l * ip (sl he x s) (sl he x s)
  simp only [slU,slV,slR]; /-> ⊢ ip (at1 1 D.U * sl he x v) (sl he x v) + D.a⁻¹ * ip (R 1 D.x D.x (sl he x v)) (sl he x v) + D.b⁻¹ * ip (R 1 D.y D.y (sl he x v)) (sl he x v) + -D.e * ip (sl he x v) (sl he x v) ≤ ip (Vp W 0 1 * sl he x (v + p • sw (e 0) (e 1) v + s)) … + a * hf U 0 (sl he x s) (sl he x s) + b * hf U 1 (sl he x s) (sl he x s) + l * ip (sl he x s) (sl he x s) -/ exact this
theorem ipz2 (d : Dif c) (a : Dif F) (b : Dif G) (h : R i c c F = F) (k : R i c c G = 0) : ip F G = 0 := by rw [←h,adj d d a b,k,ipz']
theorem Ncc (d : Dif c) (n : ip c c=1) (a : Dif F) (b : Dif G) : ip (R i c c F) G = ip (R i c c F) (R i c c G) := by rw [←adj d d (d.R d a) b,NN n]
theorem kpq (X : Ctx U c lam mu) (a : Dif F) (b : Dif G) (h : R i c c G = 0) : kp U c lam mu i F G = hf U i F G-lam*ip F G := by rw [kp,adj X.d X.d a b,h,ipz']; /-> ⊢ hf U i F G + -lam * ip F G + mu * 0 = hf U i F G - lam * ip F G -/ ring
end LN
end
end

-- Module B3
section
noncomputable section
namespace LN
open QM Function
variable {N : ℕ} {F G : Fn N} {f g c U : F1} {i j : Fin N} {W : F1} {lam mu : ℝ}
def Dd (c : F1) (i j : Fin N) (F : Fn N) := F-R i c c F-R j c c F
structure An (i j : Fin N) (F : Fn N) : Prop where
  n : i≠j
  d : Dif F
  s : sw i j F = -F
namespace An
variable (A : An i j F) (d : Dif c) (n : ip c c=1)
include A
theorem rj : R j f g F = -sw i j (R i f g F) := by simp [swR,A.s,RN]
include d
theorem z : R j c c (R i c c F) = 0 := by rw [←Rc A.n d d A.d,RRz A.n d A.d A.s]
theorem dd : An i j (Dd c i j F) := ⟨A.n,(A.d.sub (d.R d A.d)).sub (d.R d A.d),by simp only [Dd,swB,swR,A.s,RN,Equiv.swap_apply_left,Equiv.swap_apply_right]; /-> ⊢ -F - -R j c c F - -R i c c F = -(F - R i c c F - R j c c F) -/ abel⟩
theorem r (k) (a : Equiv.swap i j k=k) : An i j (R k c c F) := ⟨A.n,d.R d A.d,by rw [swR,a,A.s,RN]⟩
theorem dd' (k l) (a : Equiv.swap i j k=k) (b : Equiv.swap i j l=l) : An i j (Dd c k l F) := ⟨A.n,(A.d.sub (d.R d A.d)).sub (d.R d A.d),by simp only [Dd,swB,swR,A.s,RN,a,b]; /-> ⊢ -F - -R k c c F - -R l c c F = -(F - R k c c F - R l c c F) -/ abel⟩
include n
theorem zi : R i c c (Dd c i j F) = 0 := by have := A.d; rw [Dd,RB d fp fp,RB d fp fp,NN n,RRz A.n d A.d A.s]; /-> this : Dif F  ⊢ R i c c F - R i c c F - 0 = 0 -/ simp
theorem zj : R j c c (Dd c i j F) = 0 := by have := A.d; rw [Dd,RB d fp fp,RB d fp fp,NN n,A.z d]; /-> this : Dif F  ⊢ R j c c F - 0 - R j c c F = 0 -/ simp
end An
theorem RD {k} (d : Dif c) (a : Dif F) (h : k≠i) (h' : k≠j) : R k c c (Dd c i j F) = Dd c i j (R k c c F) := by rw [Dd,RB d fp fp,RB d fp fp,Rc h d d a,Rc h' d d a]; /-> ⊢ R k c c F - R i c c (R k c c F) - R j c c (R k c c F) = Dd c i j (R k c c F) -/ rfl
theorem pmD (σ : Equiv.Perm (Fin N)) : pm σ (Dd c i j F) = Dd c (σ i) (σ j) (pm σ F) := by simp only [Dd,pmB,pmR]
theorem DS (t:ℝ) : Dd c i j (t•F) = t•Dd c i j F := by simp only [Dd,RS,smul_sub]
theorem BF.ss {B} (H : BF B) {p:ℝ} (h : p^2=1) (a : Dif F) (b : Dif G) : B (p•F) (p•G) = B F G := by rw [H.s,H.s' p b a,←mul_assoc,←pow_two,h,one_mul]
theorem split {B} (H : BF B) (d : Dif c) (n : ip c c=1) (k : ∀ F G : Fn N, Dif F → Dif G → B (R j c c F) G = B F (R j c c G)) (a : Dif F) : B F F = B (R j c c F) (R j c c F)+B (F-R j c c F) (F-R j c c F) := by
  rw [H.sq2 a fp,k F (R j c c F) a fp,NN n,k F F a a]; /-> ⊢ B F F = B F (R j c c F) + (B F F - 2 * B F (R j c c F) + B F (R j c c F)) -/ ring
theorem two {B} (H : BF B) (d : Dif c) (n : ip c c=1) (A : An i j F) (k : ∀ F G : Fn N, Dif F → Dif G → B (R j c c F) G = B F (R j c c G)) : B F F = B (sw i j (R i c c F)) (sw i j (R i c c F))+B (R i c c F+Dd c i j F) (R i c c F+Dd c i j F) := by
  have := A.d
  --> this : Dif F
  rw [split H d n k A.d]; congr 1
  --> ⊢ B (R j c c F) (R j c c F) = B (sw i j (R i c c F)) (sw i j (R i c c F))
  · rw [A.rj,H.n,H.n' fp fp,neg_neg]
  --> ⊢ B (F - R j c c F) (F - R j c c F) = B (R i c c F + Dd c i j F) (R i c c F + Dd c i j F)
  · congr 1 <;> unfold Dd <;> abel
theorem three {B} (H : BF B) (d : Dif c) (n : ip c c=1) (A : An i j F) (k : ∀ F G : Fn N, Dif F → Dif G → B (R j c c F) G = B F (R j c c G)) (k' : ∀ F G : Fn N, Dif F → Dif G → B (R i c c F) G = B F (R i c c G)) (s : ∀ G, B (sw i j G) (sw i j G) = B G G) : B F F = 2*B (R i c c F) (R i c c F)+B (Dd c i j F) (Dd c i j F) := by
  rw [two H d n A k,s,H.sq1 (d.R d A.d) (A.dd d).d,←k' _ _ (A.dd d).d A.d,A.zi d n,H.z]; /-> ⊢ B (R i c c F) (R i c c F) + (B (R i c c F) (R i c c F) + 2 * 0 + B (Dd c i j F) (Dd c i j F)) = … -/ ring
def Vf (W : F1) (i j : Fin N) (F G : Fn N) := ip (Vp W i j*F) G
theorem bV (w : Pot W) (i j : Fin N) : BF (Vf W i j) := bW (w.vp i j).s
theorem VP (σ : Equiv.Perm (Fin N)) (i j) (F G) : Vf W (σ i) (σ j) (pm σ F) (pm σ G) = Vf W i j F G := ipP σ (Vp W i j*F) G
theorem VR {k} (w : Pot W) (d : Dif c) (a : i≠k) (b : j≠k) (F G : Fn N) (x : Dif F) (y : Dif G) : Vf W i j (R k c c F) G = Vf W i j F (R k c c G) := wR (w.vp i j) (by simp [Vp,a,b]) d x y
theorem Vs (h : ∀ x y,W (x-y)=W (y-x)) (i j : Fin N) : Vf W i j = Vf W j i := by ext F G; /-> F G : Config N → ℝ  ⊢ Vf W i j F G = Vf W j i F G -/ exact congrArg (fun w => ip (w*F) G) (funext fun x => h _ _)
def fl : Equiv.Perm (Fin 4) := Equiv.swap 0 2*Equiv.swap 1 3
theorem flT {u v : Fn 2} : pm fl (T u v) = T (sw 0 1 u) (sw 0 1 v) := by ext x; simp only [T,sw2]; /-> x : Config 4  ⊢ pm fl (T u v) x = u ![![x 0, x 2] 1, ![x 0, x 2] 0] * v ![![x 1, x 3] 1, ![x 1, x 3] 0] -/ rfl
theorem fl4 : fl 0=2 ∧ fl 1=3 ∧ fl 2=0 ∧ fl 3=1 := by decide
theorem pmpm (σ τ : Equiv.Perm (Fin N)) : pm σ (pm τ F) = pm (σ*τ) F := rfl
theorem pauli4 {r v : Fn 2} {q : Fn 4} {D:ℝ} (hD : 0<D) (a : Dif r) (b : Dif v) (A : An 0 1 q) (B : An 2 3 q) : 0 ≤ D/4*ip q q+2*ip (T r v) q+(ip r r*ip v v+ip r v^2)/D := by
  have dq := A.d
  --> dq : Dif q
  have e1 : ip (T r v) (sw 2 3 (T r v)) ≥ 0 := by rw [exT a.r b.r a.r]; /-> ⊢ ip (Gx r v) (Gx r v) ≥ 0 -/ exact ip0 _
  have e2 : ip (T r v) (sw 0 1 (T r v)) ≥ 0 := by
    rw [←ipP fl,sw,pmpm,show fl*Equiv.swap 0 1 = Equiv.swap 2 3*fl by decide,←pmpm,flT]
    --> ⊢ ip (T (sw 0 1 r) (sw 0 1 v)) (pm (Equiv.swap 2 3) (T (sw 0 1 r) (sw 0 1 v))) ≥ 0
    exact (ip0 _).trans_eq (exT a.sw.r b.sw.r a.sw.r).symm
  have e3 : sw 0 1 (sw 2 3 (T r v)) = T v r := by ext x; /-> x : Config 4  ⊢ sw 0 1 (sw 2 3 (T r v)) x = T v r x -/ exact mul_comm _ _
  have e4 : sw 2 3 (sw 0 1 (T r v)) = T v r := by ext x; /-> x : Config 4  ⊢ sw 2 3 (sw 0 1 (T r v)) x = T v r x -/ exact mul_comm _ _
  have e5 : sw 2 3 (T v r) = sw 0 1 (T r v) := by rw [←e4,swsw]
  have := young hD 1 dq (g:=T r v-sw 2 3 (T r v)-sw 0 1 (T r v-sw 2 3 (T r v))) fp
  --> this : 0 ≤ D * ip q q + 2 * 1 * ip (T r v - sw 2 3 (T r v) - sw 0 1 (T r v - sw 2 3 (T r v))) q + 1 ^ 2 * ip (T r v - sw 2 3 (T r v) - sw 0 1 (T r v - sw 2 3 (T r v))) (T r v - sw 2 3 (T r v) - sw 0 1 (T r v - sw 2 3 (T r v))) / D
  rw [bI.sq2 fp fp,ipB fp fp dq] at this
  --> this : 0 ≤ D * ip q q + 2 * 1 * (ip (T r v - sw 2 3 (T r v)) q - ip (sw 0 1 (T r v - sw 2 3 (T r v))) q) + 1 ^ 2 * (ip (T r v - sw 2 3 (T r v)) (T r v - sw 2 3 (T r v)) - 2 * ip (sw 0 1 (T r v - sw 2 3 (T r v))) (T r v - sw 2 3 (T r v)) + ip (sw 0 1 (T r v - sw 2 3 (T r v))) (sw 0 1 (T r v - sw 2 3 (T r v)))) / D
  simp only [ipsw,swsw,A.s] at this
  --> this : 0 ≤ D * ip q q + 2 * 1 * (ip (T r v - sw 2 3 (T r v)) q - ip (T r v - sw 2 3 (T r v)) (-q)) + 1 ^ 2 * (… - 2 * ip (T r v - sw 2 3 (T r v)) (sw 0 1 (T r v - sw 2 3 (T r v))) + ip (T r v - sw 2 3 (T r v)) (T r v - sw 2 3 (T r v))) / D
  simp only [swB,e3] at this
  --> this : 0 ≤ … + 1 ^ 2 * (… - 2 * ip (T r v - sw 2 3 (T r v)) (sw 0 1 (T r v) - T v r) + …) / D
  ipx at this
  simp only [ipsw,swsw,B.s,e4,e5,ipN',ipTd a b a b,ipTd a b b a,ipc v r] at this
  --> this : 0 ≤ D * ip q q + 2 * 1 * (ip (T r v) q - -ip (T r v) q - -(ip (T r v) q - -ip (T r v) q)) + 1 ^ 2 * (ip r r * ip v v - ip (T r v) (sw 2 3 (T r v)) - (ip (T r v) (sw 2 3 (T r v)) - ip r r * ip v v) - 2 * (ip (T r v) (sw 0 1 (T r v)) - ip r v * ip r v - (ip r v * ip r v - ip (T r v) (sw 0 1 (T r v)))) + (ip r r * ip v v - ip (T r v) (sw 2 3 (T r v)) - (ip (T r v) (sw 2 3 (T r v)) - ip r r * ip v v))) / D
  have k := div_nonneg (add_nonneg e1 e2) hD.le
  --> k : 0 ≤ (ip (T r v) (sw 2 3 (T r v)) + ip (T r v) (sw 0 1 (T r v))) / D
  linear_combination this/4+k
theorem pauliK {u v : Fn 2} {q : Fn 4} (X : Ctx U c lam mu) (a : Dif u) (b : Dif v) (B : An 2 3 q) : 4*kp U c lam mu 0 (T u v) q ≤ kp U c lam mu 0 q q+2*kp U c lam mu 0 u u*ip v v := by
  have dq := B.d; have H := X.b (0:Fin 4)
  --> dq : Dif q;  H : BF (kp U c lam mu 0)
  have s (F G : Fn 4) : kp U c lam mu 0 (sw 2 3 F) (sw 2 3 G) = kp U c lam mu 0 F G := by
    unfold kp; rw [←hfP (Equiv.swap 2 3) 0 F,←ipP (Equiv.swap 2 3) F,←ipP (Equiv.swap 2 3) (R 0 c c F),pmR]; /-> ⊢ hf U 0 (sw 2 3 F) (sw 2 3 G) + -lam * ip (sw 2 3 F) (sw 2 3 G) + mu * ip (R 0 c c (sw 2 3 F)) (sw 2 3 G) = hf U ((Equiv.swap 2 3) 0) (pm (Equiv.swap 2 3) F) (pm (Equiv.swap 2 3) G) + -lam * ip (pm (Equiv.swap 2 3) F) (pm (Equiv.swap 2 3) G) + mu * ip (R ((Equiv.swap 2 3) 0) c c (pm (Equiv.swap 2 3) F)) (pm (Equiv.swap 2 3) G) -/ rfl
  have := X.pos 0 (F:=q-(T u v-sw 2 3 (T u v))) fp
  --> this : 0 ≤ kp U c lam mu 0 (q - (T u v - sw 2 3 (T u v))) (q - (T u v - sw 2 3 (T u v)))
  rw [H.sq2 fp fp,H.sq2 fp fp,H.b fp fp fp,s,←s (sw _ _ _) q,swsw,B.s,H.n' fp fp,kpT X a b,H.c (a.T b).sw (a.T b)] at this
  --> this : 0 ≤ kp U c lam mu 0 q q - 2 * (kp U c lam mu 0 (T u v) q - -kp U c lam mu 0 (T u v) q) + (kp U c lam mu 0 u u * ip v v - 2 * kp U c lam mu 0 (T u v) (sw 2 3 (T u v)) + kp U c lam mu 0 u u * ip v v)
  linarith [kpX X a b]
theorem pauli1 (A : An i j F) (d : Dif f) : 2*ip (R i f f F) F ≤ ip f f*ip F F := by
  have := A.d
  --> this : Dif F
  have e : ip (R j f f F) F = ip (R i f f F) F := by rw [A.rj,ipN,ipsw,A.s,ipN',neg_neg]
  have k := ip0 (R i f f F)
  --> k : 0 ≤ ip (R i f f F) (R i f f F)
  have h := cs (f:=R i f f F+R j f f F) fp this
  --> h : ip (R i f f F + R j f f F) F ^ 2 ≤ ip (R i f f F + R j f f F) (R i f f F + R j f f F) * ip F F
  rw [bI.sq1 fp fp,ipA fp fp fp,←adj d d (d.R d this) this,←adj d d (d.R d this) this,←adj d d (d.R d this) this,RR,RR,RRz A.n d this A.s,ipS,ipS,e,ipz] at h
  --> h : (ip (R i f f F) F + ip (R i f f F) F) ^ 2 ≤ (ip f f * ip (R i f f F) F + 2 * 0 + ip f f * ip (R i f f F) F) * ip F F
  have := mul_nonneg (ip0 f) (ip0 F)
  --> this : 0 ≤ ip f f * ip F F
  by_contra! g; /-> g : ip f f * ip F F < 2 * ip (R i f f F) F  ⊢ False -/ nlinarith
theorem exv {v : Fn 4} (n : ip c c=1) (a : Dif v) (h : R 0 c c v=v) (k : R 2 c c v=v) : ∃ w, Dif w ∧ v = T (tp c c) w := by
  obtain ⟨z,hz⟩ : ∃ z,c z≠0 := by by_contra! h; /-> h : ∀ (z : Space), c z = 0  ⊢ False -/ simp [ip,h] at n
  have e i (h : R i c c v=v) x : v x = c (x i)/c z*v (update x i z) := by rw [←h]; simp [R]; /-> ⊢ c (x i) * ∫ (y : Space), c y * v (update x i y) = c (x i) / c z * (c z * ∫ (y : Space), c y * v (update x i y)) -/ field_simp
  have D : Dif fun y : Config 2 => v ![z,y 0,z,y 1] := by
    refine a.comp (proper_of (.pi fun i => ?_) fun x => (pi_norm_le_iff_of_nonneg (norm_nonneg _)).2 (Fin.forall_fin_two.2 ⟨?_,?_⟩)) (differentiable_pi.2 fun i => ?_)
    --> i : Fin (Nat.succ 3)  ⊢ Tempered fun x => ![z, x 0, z, x 1] i
    · fin_cases i <;> simp <;> fun_prop
    --> x : Config 2  ⊢ ‖x 0‖ ≤ ‖![z, x 0, z, x 1]‖
    · simpa using norm_le_pi_norm ![z,x 0,z,x 1] 1
    --> x : Config 2  ⊢ ‖x 1‖ ≤ ‖![z, x 0, z, x 1]‖
    · simpa using norm_le_pi_norm ![z,x 0,z,x 1] 3
    --> i : Fin (Nat.succ 3)  ⊢ Differentiable ℝ fun x => ![z, x 0, z, x 1] i
    · fin_cases i <;> simp <;> fun_prop
  refine ⟨_,D.smul (c z^2)⁻¹,?_⟩
  --> ⊢ v = T (tp c c) ((c z ^ 2)⁻¹ • fun y => v ![z, y 0, z, y 1])
  ext x; rw [e 0 h,e 2 k,show update (update x 0 z) 2 z = ![z,x 1,z,x 3] by funext i; /-> x : Config 4;  i : Fin 4  ⊢ update (update x 0 z) 2 z i = ![z, x 1, z, x 3] i -/ fin_cases i <;> rfl]
  --> x : Config 4  ⊢ c (x 0) / c z * (c (update x 0 z 2) / c z * v ![z, x 1, z, x 3]) = T (tp c c) … x
  simp [T,tp]; /-> ⊢ c (x 0) / c z * (c (x 2) / c z * v ![z, x 1, z, x 3]) = c (x 0) * c (x 2) * ((c z ^ 2)⁻¹ * v ![z, x 1, z, x 3]) -/ ring
attribute [local irreducible] ip hf kp Vf R
theorem cper {p:ℝ} {ψ : Fn 4} {hc : F1} {φ u ku Z : Fn 2} {Do Ds : LD} {al bo bs E γ g0 D ff e0 C : ℝ}
    (X : Ctx U c lam mu) (w : Pot W) (w0 : ∀ x,0 ≤ W x) (ws : ∀ x y,W (x-y)=W (y-x)) (dh : Dif hc) (eh : ∀ g, Dif g → h1 U c g = ip hc g)
    (dφ : Dif φ) (du : Dif u) (dk : Dif ku) (dZ : Dif Z) (sφ : sw 0 1 φ=φ) (su : sw 0 1 u=u) (ak : Act U 1 1 (-2*lam) u ku)
    (hZ : ∃ y y',Dif y ∧ Dif y' ∧ Z = tp c y+tp y' c)
    (co : CV U c W Do 0 al (1/2) bo (0:Fin 2) 1) (cs' : CV U c W Ds (-1) (1-al) (1-al) bs (0:Fin 2) 1)
    (hγ : 0<γ) (hg : 0<g0) (hD : 0<D) (b1 : D+4*γ ≤ 4*lam-E) (b2 : 2*bo+bs+g0+(ip hc hc-ip hc c^2)/2/γ ≤ ip hc c-E)
    (hff : nr (R 1 c c (Vp W 0 1*φ)+tp hc c+e0•tp c c) ≤ ff)
    (hC : C ≤ 2*ip hc c-E+2*ip (Vp W 0 1*φ) (tp c c)-ip (Vp W 0 1*φ) φ-2*kp U c lam mu 0 u u-ip (Vp W 0 1*φ+ku+Z) (Vp W 0 1*φ+ku+Z)/D-4*ff^2/g0)
    (val : ∀ v : Fn 2, Dif v → sw 0 1 v=p•v → R 0 c c v=0 → ip (Vp W 0 1*φ+ku+Z) v^2/D ≤ 2*hf U 0 v v+Vf W 0 1 v v+2*Do.L 1 v+Ds.L 0 v+C*ip v v)
    (hp : p^2=1) (A : An 0 1 ψ) (B : An 2 3 ψ) (P : pm fl ψ=p•ψ) : E*ip ψ ψ ≤ 4*hf U 0 ψ ψ+4*Vf W 0 2 ψ ψ+2*Vf W 0 1 ψ ψ := by
  have d := X.d; have n := X.n; have pu := X.u; have dψ := A.d
  --> d : Dif c;  n : ip c c = 1;  pu : Pot U;  dψ : Dif ψ
  have n3 {i j : Fin 4} {F} (A : An i j F) := three bI d n A (fun _ _ => adj d d) (fun _ _ => adj d d) fun _ => ipP _ _ _
  --> n3 : ∀ {i j : Fin 4} {F : Config 4 → ℝ}, An i j F → ip F F = 2 * ip (R i c c F) (R i c c F) + ip (Dd c i j F) (Dd c i j F)
  have N0 := n3 B
  --> N0 : ip ψ ψ = 2 * ip (R 2 c c ψ) (R 2 c c ψ) + ip (Dd c 2 3 ψ) (Dd c 2 3 ψ)
  have H0 := three (bH pu 0) d n B (fun _ _ => hfR pu (by decide) d) (fun _ _ => hfR pu (by decide) d) fun _ => hfP (Equiv.swap 2 3) 0 _ _
  --> H0 : hf U 0 ψ ψ = 2 * hf U 0 (R 2 c c ψ) (R 2 c c ψ) + hf U 0 (Dd c 2 3 ψ) (Dd c 2 3 ψ)
  have S0 := three (bV w 0 1) d n B (fun F G a b => VR w d (by decide) (by decide) F G a b) (fun F G a b => VR w d (by decide) (by decide) F G a b) fun _ => VP (Equiv.swap 2 3) 0 1 _ _
  --> S0 : Vf W 0 1 ψ ψ = 2 * Vf W 0 1 (R 2 c c ψ) (R 2 c c ψ) + Vf W 0 1 (Dd c 2 3 ψ) (Dd c 2 3 ψ)
  have O0 := two (bV w 0 2) d n B (fun F G a b => VR w d (by decide) (by decide) F G a b)
  --> O0 : Vf W 0 2 ψ ψ = Vf W 0 2 (sw 2 3 (R 2 c c ψ)) (sw 2 3 (R 2 c c ψ)) + Vf W 0 2 (R 2 c c ψ + Dd c 2 3 ψ) (R 2 c c ψ + Dd c 2 3 ψ)
  rw [show Vf W 0 2 (sw 2 3 _) _ = Vf W 0 3 _ _ from VP (Equiv.swap 2 3) 0 3 _ _] at O0
  --> O0 : Vf W 0 2 ψ ψ = Vf W 0 3 (R 2 c c ψ) (R 2 c c ψ) + Vf W 0 2 (R 2 c c ψ + Dd c 2 3 ψ) (R 2 c c ψ + Dd c 2 3 ψ)
  have Aa := A.r d 2 (by decide); have Ab := A.dd' d 2 3 (by decide) (by decide); have Bb := B.dd d
  --> Aa : An 0 1 (R 2 c c ψ);  Ab : An 0 1 (Dd c 2 3 ψ);  Bb : An 2 3 (Dd c 2 3 ψ)
  have a2 : R 2 c c (R 2 c c ψ) = _ := NN n
  --> a2 : R 2 c c (R 2 c c ψ) = R 2 c c ψ
  have a3 := B.z d; have b2' := B.zi d n
  --> a3 : R 3 c c (R 2 c c ψ) = 0;  b2' : R 2 c c (Dd c 2 3 ψ) = 0
  have fv : pm fl (R 0 c c (R 2 c c ψ)) = p•R 0 c c (R 2 c c ψ) := by simp only [pmR,fl4,P,RS]; /-> ⊢ p • R 2 c c (R 0 c c ψ) = p • R 0 c c (R 2 c c ψ) -/ rw [Rc (by decide) d d dψ]
  have fs : pm fl (R 0 c c (Dd c 2 3 ψ)) = p•Dd c 0 1 (R 2 c c ψ) := by simp only [pmR,pmD,fl4,P,RS,DS]; /-> ⊢ p • R 2 c c (Dd c 0 1 ψ) = p • Dd c 0 1 (R 2 c c ψ) -/ rw [RD d dψ (by decide) (by decide)]
  have fq : pm fl (Dd c 0 1 (Dd c 2 3 ψ)) = p•Dd c 0 1 (Dd c 2 3 ψ) := by
    simp only [pmD,fl4,P,DS]; congr 1
    --> ⊢ Dd c 2 3 (Dd c 0 1 ψ) = Dd c 0 1 (Dd c 2 3 ψ)
    simp (disch := fun_prop) only [Dd,RB d,Rc (show (2:Fin 4)≠0 by decide) d d dψ,Rc (show (2:Fin 4)≠1 by decide) d d dψ,Rc (show (3:Fin 4)≠0 by decide) d d dψ,Rc (show (3:Fin 4)≠1 by decide) d d dψ]; /-> ⊢ ψ - R 0 c c ψ - R 1 c c ψ - (R 2 c c ψ - R 0 c c (R 2 c c ψ) - R 1 c c (R 2 c c ψ)) - (R 3 c c ψ - R 0 c c (R 3 c c ψ) - R 1 c c (R 3 c c ψ)) = ψ - R 2 c c ψ - R 3 c c ψ - (R 0 c c ψ - R 0 c c (R 2 c c ψ) - R 0 c c (R 3 c c ψ)) - (R 1 c c ψ - R 1 c c (R 2 c c ψ) - R 1 c c (R 3 c c ψ)) -/ abel
  generalize R 2 c c ψ = a at *
  --> a : Config 4 → ℝ;  N0 : ip ψ ψ = 2 * ip a a + ip (Dd c 2 3 ψ) (Dd c 2 3 ψ)
  --> H0 : hf U 0 ψ ψ = 2 * hf U 0 a a + hf U 0 (Dd c 2 3 ψ) (Dd c 2 3 ψ)
  --> S0 : Vf W 0 1 ψ ψ = 2 * Vf W 0 1 a a + Vf W 0 1 (Dd c 2 3 ψ) (Dd c 2 3 ψ)
  --> O0 : Vf W 0 2 ψ ψ = Vf W 0 3 a a + Vf W 0 2 (a + Dd c 2 3 ψ) (a + Dd c 2 3 ψ);  Aa : An 0 1 a
  --> a2 : R 2 c c a = a;  a3 : R 3 c c a = 0;  fv : pm fl (R 0 c c a) = p • R 0 c c a
  --> fs : pm fl (R 0 c c (Dd c 2 3 ψ)) = p • Dd c 0 1 a
  generalize Dd c 2 3 ψ = b at *
  --> b : Config 4 → ℝ;  Ab : An 0 1 b;  Bb : An 2 3 b;  b2' : R 2 c c b = 0
  --> fq : pm fl (Dd c 0 1 b) = p • Dd c 0 1 b;  N0 : ip ψ ψ = 2 * ip a a + ip b b
  --> H0 : hf U 0 ψ ψ = 2 * hf U 0 a a + hf U 0 b b;  S0 : Vf W 0 1 ψ ψ = 2 * Vf W 0 1 a a + Vf W 0 1 b b
  --> O0 : Vf W 0 2 ψ ψ = Vf W 0 3 a a + Vf W 0 2 (a + b) (a + b);  fs : pm fl (R 0 c c b) = p • Dd c 0 1 a
  have da := Aa.d; have db := Ab.d
  --> da : Dif a;  db : Dif b
  have hh {F : Fn 4} (A : An 0 1 F) : hf U 0 F F = hf U 1 (R 0 c c F) (R 0 c c F)+ip hc c*ip (R 0 c c F) (R 0 c c F)+2*ip (R 0 hc c (R 0 c c F)) (Dd c 0 1 F)+hf U 0 (Dd c 0 1 F) (Dd c 0 1 F) := by
    have x := A.d; have y := (A.dd d).d
    --> x : Dif F;  y : Dif (Dd c 0 1 F)
    have r : Dif (R 0 c c F) := fp
    rw [two (bH pu 0) d n A (fun _ _ => hfR pu (by decide) d),show hf U 0 (sw 0 1 _) _ = _ from hfP (Equiv.swap 0 1) 1 _ _,(bH pu 0).sq1 r y,(bH pu 0).c y r,hfc pu d dh eh x r,hfc pu d dh eh x y,adj dh d x r,RR,RR,n,one_smul,ipS',ipc F,Ncc d n x x]; /-> ⊢ hf U 1 (R 0 c c F) (R 0 c c F) + (… + 2 * ip (R 0 hc c F) (Dd c 0 1 F) + hf U 0 (Dd c 0 1 F) (Dd c 0 1 F)) = hf U 1 (R 0 c c F) (R 0 c c F) + ip hc c * ip (R 0 c c F) (R 0 c c F) + 2 * ip (R 0 hc c F) (Dd c 0 1 F) + hf U 0 (Dd c 0 1 F) (Dd c 0 1 F) -/ ring
  have Ha := hh Aa; have Hb := hh Ab; have Na := n3 Aa; have Nb := n3 Ab
  --> Ha : hf U 0 a a = hf U 1 (R 0 c c a) (R 0 c c a) + ip hc c * ip (R 0 c c a) (R 0 c c a) + 2 * ip (R 0 hc c (R 0 c c a)) (Dd c 0 1 a) + hf U 0 (Dd c 0 1 a) (Dd c 0 1 a)
  --> Hb : hf U 0 b b = hf U 1 (R 0 c c b) (R 0 c c b) + ip hc c * ip (R 0 c c b) (R 0 c c b) + 2 * ip (R 0 hc c (R 0 c c b)) (Dd c 0 1 b) + hf U 0 (Dd c 0 1 b) (Dd c 0 1 b)
  --> Na : ip a a = 2 * ip (R 0 c c a) (R 0 c c a) + ip (Dd c 0 1 a) (Dd c 0 1 a)
  --> Nb : ip b b = 2 * ip (R 0 c c b) (R 0 c c b) + ip (Dd c 0 1 b) (Dd c 0 1 b)
  have O1 := two (bV w 0 3) d n Aa (fun F G a b => VR w d (by decide) (by decide) F G a b)
  --> O1 : Vf W 0 3 a a = Vf W 0 3 (sw 0 1 (R 0 c c a)) (sw 0 1 (R 0 c c a)) + Vf W 0 3 (R 0 c c a + Dd c 0 1 a) (R 0 c c a + Dd c 0 1 a)
  rw [show Vf W 0 3 (sw 0 1 _) _ = _ from VP (Equiv.swap 0 1) 1 3 _ _] at O1
  --> O1 : Vf W 0 3 a a = Vf W 1 3 (R 0 c c a) (R 0 c c a) + Vf W 0 3 (R 0 c c a + Dd c 0 1 a) (R 0 c c a + Dd c 0 1 a)
  have O2 := two (bV w 0 2) d n (i:=0) (j:=1) (F:=a+b) ⟨by decide,da.add db,by rw [swA,Aa.s,Ab.s]; abel⟩ (fun F G a b => VR w d (by decide) (by decide) F G a b)
  --> O2 : Vf W 0 2 (a + b) (a + b) = Vf W 0 2 (sw 0 1 (R 0 c c (a + b))) (sw 0 1 (R 0 c c (a + b))) + Vf W 0 2 (R 0 c c (a + b) + Dd c 0 1 (a + b)) (R 0 c c (a + b) + Dd c 0 1 (a + b))
  rw [show Vf W 0 2 (sw 0 1 _) _ = _ from VP (Equiv.swap 0 1) 1 2 _ _,show Dd c 0 1 (a+b) = Dd c 0 1 a+Dd c 0 1 b by simp only [Dd,RA d da db]; abel,RA d da db] at O2
  --> O2 : Vf W 0 2 (a + b) (a + b) = Vf W 1 2 (R 0 c c a + R 0 c c b) (R 0 c c a + R 0 c c b) + Vf W 0 2 (R 0 c c a + R 0 c c b + (Dd c 0 1 a + Dd c 0 1 b)) (R 0 c c a + R 0 c c b + (Dd c 0 1 a + Dd c 0 1 b))
  have As := Aa.dd d; have Aq := Ab.dd d; have Bq := Bb.dd' d 0 1 (by decide) (by decide)
  --> As : An 0 1 (Dd c 0 1 a);  Aq : An 0 1 (Dd c 0 1 b);  Bq : An 2 3 (Dd c 0 1 b)
  have v0 : R 0 c c (R 0 c c a) = _ := NN n
  --> v0 : R 0 c c (R 0 c c a) = R 0 c c a
  have t0 : R 0 c c (R 0 c c b) = _ := NN n
  --> t0 : R 0 c c (R 0 c c b) = R 0 c c b
  have v1 := Aa.z d; have s0 := Aa.zi d n; have s1 := Aa.zj d n; have q0 := Ab.zi d n
  --> v1 : R 1 c c (R 0 c c a) = 0;  s0 : R 0 c c (Dd c 0 1 a) = 0;  s1 : R 1 c c (Dd c 0 1 a) = 0
  --> q0 : R 0 c c (Dd c 0 1 b) = 0
  have v2 : R 2 c c (R 0 c c a) = R 0 c c a := by rw [Rc (by decide) d d da,a2]
  have v3 : R 3 c c (R 0 c c a) = 0 := by rw [Rc (by decide) d d da,a3,Rz]
  have s2 : R 2 c c (Dd c 0 1 a) = Dd c 0 1 a := by rw [RD d da (by decide) (by decide),a2]
  have s3 : R 3 c c (Dd c 0 1 a) = 0 := by rw [RD d da (by decide) (by decide),a3]; /-> ⊢ Dd c 0 1 0 = 0 -/ simp [Dd]
  have q2 : R 2 c c (Dd c 0 1 b) = 0 := by rw [RD d db (by decide) (by decide),b2']; simp [Dd]
  have ea : R 0 c c a+(-1:ℝ)•sw 0 1 (R 0 c c a)+Dd c 0 1 a = a := by rw [Dd,Aa.rj]; /-> ⊢ R 0 c c a + -1 • sw 0 1 (R 0 c c a) + (a - R 0 c c a - -sw 0 1 (R 0 c c a)) = a -/ module
  have dv : Dif (R 0 c c a) := fp
  have dt : Dif (R 0 c c b) := fp
  generalize R 0 c c a = v at *
  --> v : Config 4 → ℝ;  fv : pm fl v = p • v
  --> Ha : hf U 0 a a = hf U 1 v v + ip hc c * ip v v + 2 * ip (R 0 hc c v) (Dd c 0 1 a) + hf U 0 (Dd c 0 1 a) (Dd c 0 1 a)
  --> Na : ip a a = 2 * ip v v + ip (Dd c 0 1 a) (Dd c 0 1 a)
  --> O1 : Vf W 0 3 a a = Vf W 1 3 v v + Vf W 0 3 (v + Dd c 0 1 a) (v + Dd c 0 1 a)
  --> O2 : Vf W 0 2 (a + b) (a + b) = Vf W 1 2 (v + R 0 c c b) (v + R 0 c c b) + Vf W 0 2 (v + R 0 c c b + (Dd c 0 1 a + Dd c 0 1 b)) (v + R 0 c c b + (Dd c 0 1 a + Dd c 0 1 b))
  --> v0 : R 0 c c v = v;  v1 : R 1 c c v = 0;  v2 : R 2 c c v = v;  v3 : R 3 c c v = 0
  --> ea : v + -1 • sw 0 1 v + Dd c 0 1 a = a;  dv : Dif v
  generalize R 0 c c b = t at *
  --> t : Config 4 → ℝ;  fs : pm fl t = p • Dd c 0 1 a
  --> Hb : hf U 0 b b = hf U 1 t t + ip hc c * ip t t + 2 * ip (R 0 hc c t) (Dd c 0 1 b) + hf U 0 (Dd c 0 1 b) (Dd c 0 1 b)
  --> Nb : ip b b = 2 * ip t t + ip (Dd c 0 1 b) (Dd c 0 1 b);  t0 : R 0 c c t = t;  dt : Dif t
  --> O2 : Vf W 0 2 (a + b) (a + b) = Vf W 1 2 (v + t) (v + t) + Vf W 0 2 (v + t + (Dd c 0 1 a + Dd c 0 1 b)) (v + t + (Dd c 0 1 a + Dd c 0 1 b))
  generalize Dd c 0 1 a = s at *
  --> s : Config 4 → ℝ;  As : An 0 1 s;  s0 : R 0 c c s = 0;  s1 : R 1 c c s = 0;  s2 : R 2 c c s = s
  --> s3 : R 3 c c s = 0
  --> Ha : hf U 0 a a = hf U 1 v v + ip hc c * ip v v + 2 * ip (R 0 hc c v) s + hf U 0 s s
  --> Na : ip a a = 2 * ip v v + ip s s;  O1 : Vf W 0 3 a a = Vf W 1 3 v v + Vf W 0 3 (v + s) (v + s)
  --> ea : v + -1 • sw 0 1 v + s = a;  fs : pm fl t = p • s
  --> O2 : Vf W 0 2 (a + b) (a + b) = Vf W 1 2 (v + t) (v + t) + Vf W 0 2 (v + t + (s + Dd c 0 1 b)) (v + t + (s + Dd c 0 1 b))
  generalize Dd c 0 1 b = q at *
  --> q : Config 4 → ℝ;  fq : pm fl q = p • q;  Aq : An 0 1 q;  Bq : An 2 3 q;  q0 : R 0 c c q = 0
  --> q2 : R 2 c c q = 0
  --> Hb : hf U 0 b b = hf U 1 t t + ip hc c * ip t t + 2 * ip (R 0 hc c t) q + hf U 0 q q
  --> Nb : ip b b = 2 * ip t t + ip q q
  --> O2 : Vf W 0 2 (a + b) (a + b) = Vf W 1 2 (v + t) (v + t) + Vf W 0 2 (v + t + (s + q)) (v + t + (s + q))
  have ds := As.d; have dq := Aq.d
  --> ds : Dif s;  dq : Dif q
  have Co := co.lift pu w ![0,3] (by decide) v s dv ds v0 v3 s0 s3 (.inl rfl)
  --> Co : Do.L (![0, 3] 1) v ≤ ip (Vp W (![0, 3] 0) (![0, 3] 1) * (v + 0 • sw (![0, 3] 0) (![0, 3] 1) v + s)) (v + 0 • sw (![0, 3] 0) (![0, 3] 1) v + s) + al * hf U (![0, 3] 0) s s + 1 / 2 * hf U (![0, 3] 1) s s + bo * ip s s
  have Cs := cs'.lift pu w ![0,1] (by decide) v s dv ds v0 v1 s0 s1 (.inr (by simpa using As.s))
  --> Cs : Ds.L (![0, 1] 1) v ≤ ip (Vp W (![0, 1] 0) (![0, 1] 1) * (v + -1 • sw (![0, 1] 0) (![0, 1] 1) v + s)) (v + -1 • sw (![0, 1] 0) (![0, 1] 1) v + s) + (1 - al) * hf U (![0, 1] 0) s s + (1 - al) * hf U (![0, 1] 1) s s + bs * ip s s
  simp only [Matrix.cons_val_zero,Matrix.cons_val_one,ea,zero_smul,add_zero] at Co Cs
  --> Co : Do.L 3 v ≤ ip (Vp W 0 3 * (v + s)) (v + s) + al * hf U 0 s s + 1 / 2 * hf U 3 s s + bo * ip s s
  --> Cs : Ds.L 1 v ≤ ip (Vp W 0 1 * a) a + (1 - al) * hf U 0 s s + (1 - al) * hf U 1 s s + bs * ip s s
  rw [←Vf] at Co Cs
  --> Co : Do.L 3 v ≤ Vf W 0 3 (v + s) (v + s) + al * hf U 0 s s + 1 / 2 * hf U 3 s s + bo * ip s s
  --> Cs : Ds.L 1 v ≤ Vf W 0 1 a a + (1 - al) * hf U 0 s s + (1 - al) * hf U 1 s s + bs * ip s s
  have x1 : hf U 1 s s = hf U 0 s s := by rw [←hfP (Equiv.swap 0 1) 1]; change hf U 0 (sw 0 1 s) (sw 0 1 s) = _; /-> ⊢ hf U 0 (sw 0 1 s) (sw 0 1 s) = hf U 0 s s -/ rw [As.s,(bH pu 0).n,(bH pu 0).n' ds ds,neg_neg]
  have x2 : hf U 1 t t = hf U 3 s s := by rw [←hfP fl,fs,(bH pu _).ss hp ds ds]; /-> ⊢ hf U (fl 1) s s = hf U 3 s s -/ rfl
  have x3 : ip t t = ip s s := by rw [←ipP fl,fs,bI.ss hp ds ds]
  have x4 : Vf W 1 2 (v+t) (v+t) = Vf W 0 3 (v+s) (v+s) := by rw [←VP fl,pmA,fv,fs,←smul_add,(bV w _ _).ss hp fp fp,Vs ws]; /-> ⊢ Vf W (fl 2) (fl 1) (v + s) (v + s) = Vf W 0 3 (v + s) (v + s) -/ rfl
  have x5 : 0 ≤ Vf W 0 1 b b := by unfold Vf; /-> ⊢ 0 ≤ ip (Vp W 0 1 * b) b -/ exact ipw0 (fun _ => w0 _) _
  have x6 : 0 ≤ γ*ip q q+2*ip (R 0 hc c t) q+(ip hc hc-ip hc c^2)/2/γ*ip s s := by
    let f := hc+(-ip hc c)•c
    have df : Dif f := dh.add (d.smul _)
    have e : ip f f = ip hc hc-ip hc c^2 := by rw [bI.sq _ dh d,n,ipc c]; /-> ⊢ ip hc hc + 2 * -ip hc c * ip hc c + (-ip hc c) ^ 2 * 1 = ip hc hc - ip hc c ^ 2 -/ ring
    have e' : ip (R 0 f c t) q = ip (R 0 hc c t) q := by
      rw [show R 0 f c t = R 0 hc c t+(-ip hc c)•R 0 c c t by ext; simp [R,f]; ring]; ipx; rw [adj d d dt dq,q0]; /-> ⊢ ip (R 0 hc c t) q + -ip hc c * ip t 0 = ip (R 0 hc c t) q -/ simp
    have k := cs dt (d.R (i:=0) df dq)
    --> k : ip t (R 0 c f q) ^ 2 ≤ ip t t * ip (R 0 c f q) (R 0 c f q)
    rw [←adj df d dt dq,←adj df d (d.R df dq) dq,RR,n,one_smul,x3] at k
    --> k : ip (R 0 f c t) q ^ 2 ≤ ip s s * ip (R 0 f f q) q
    have k2 := mul_le_mul_of_nonneg_left (pauli1 Aq df) (ip0 s)
    --> k2 : ip s s * (2 * ip (R 0 f f q) q) ≤ ip s s * (ip f f * ip q q)
    rw [←e,←e']
    --> ⊢ 0 ≤ γ * ip q q + 2 * ip (R 0 f c t) q + ip f f / 2 / γ * ip s s
    have k3 := ip0 q; have k4 := ip0 s; have k5 := ip0 f
    --> k3 : 0 ≤ ip q q;  k4 : 0 ≤ ip s s;  k5 : 0 ≤ ip f f
    have : (2*ip (R 0 f c t) q)^2 ≤ (γ*ip q q+ip f f/2/γ*ip s s)^2 := by
      have z : γ*ip q q*(ip f f/2/γ*ip s s) = ip q q*ip f f*ip s s/2 := by field_simp
      linarith [sq_nonneg (γ*ip q q-ip f f/2/γ*ip s s)]
    linarith [(abs_le_of_sq_le_sq' this (by positivity)).1]
  have ex := exv n dv v0 v2
  --> ex : ∃ w, Dif w ∧ v = T (tp c c) w
  clear dv
  obtain ⟨v,dv,rfl⟩ := ex
  --> v : Config 2 → ℝ;  fv : pm fl (T (tp c c) v) = p • T (tp c c) v
  --> v0 : R 0 c c (T (tp c c) v) = T (tp c c) v;  v1 : R 1 c c (T (tp c c) v) = 0
  --> v2 : R 2 c c (T (tp c c) v) = T (tp c c) v;  v3 : R 3 c c (T (tp c c) v) = 0
  --> Ha : hf U 0 a a = hf U 1 (T (tp c c) v) (T (tp c c) v) + ip hc c * ip (T (tp c c) v) (T (tp c c) v) + 2 * ip (R 0 hc c (T (tp c c) v)) s + hf U 0 s s
  --> Na : ip a a = 2 * ip (T (tp c c) v) (T (tp c c) v) + ip s s
  --> O1 : Vf W 0 3 a a = Vf W 1 3 (T (tp c c) v) (T (tp c c) v) + Vf W 0 3 (T (tp c c) v + s) (T (tp c c) v + s)
  --> ea : T (tp c c) v + -1 • sw 0 1 (T (tp c c) v) + s = a
  --> O2 : Vf W 0 2 (a + b) (a + b) = Vf W 1 2 (T (tp c c) v + t) (T (tp c c) v + t) + Vf W 0 2 (T (tp c c) v + t + (s + q)) (T (tp c c) v + t + (s + q))
  --> Co : Do.L 3 (T (tp c c) v) ≤ Vf W 0 3 (T (tp c c) v + s) (T (tp c c) v + s) + al * hf U 0 s s + 1 / 2 * hf U 3 s s + bo * ip s s
  --> Cs : Ds.L 1 (T (tp c c) v) ≤ Vf W 0 1 a a + (1 - al) * hf U 0 s s + (1 - al) * hf U 1 s s + bs * ip s s
  --> x4 : Vf W 1 2 (T (tp c c) v + t) (T (tp c c) v + t) = Vf W 0 3 (T (tp c c) v + s) (T (tp c c) v + s)
  have dc : Dif (tp c c) := fp
  have Tc {x y : Fn 2} (h : T (tp c c) x = T (tp c c) y) : x=y := by
    obtain ⟨z,hz⟩ : ∃ z,c z≠0 := by by_contra! h; simp [ip,h] at n
    ext y; /-> h : T (tp c c) x = T (tp c c) y✝;  y : Config 2  ⊢ x y = y✝ y -/ simpa [T,tp,hz,LN.v2] using congrFun h ![z,y 0,z,y 1]
  have pv : sw 0 1 v = p•v := Tc (by rw [TS',←fv,flT,swtp])
  have V := val v dv pv (Tc (by rw [←RT1,v1]; ext; /-> x✝ : Config 4  ⊢ 0 x✝ = T (tp c c) 0 x✝ -/ simp [T]))
  --> V : ip (Vp W 0 1 * φ + ku + Z) v ^ 2 / D ≤ 2 * hf U 0 v v + Vf W 0 1 v v + 2 * Do.L 1 v + Ds.L 0 v + C * ip v v
  have ic {x : Fn 2} (a : Dif x) : ip (T (tp c c) x) (T (tp c c) v) = ip x v := by rw [ipTd dc a dc dv,iptp,n]; /-> ⊢ 1 * 1 * ip x v = ip x v -/ ring
  have y1 : hf U 1 (T (tp c c) v) (T (tp c c) v) = hf U 0 v v := by rw [hfT1 pu dc dv,iptp,n]; /-> ⊢ 1 * 1 * hf U 0 v v = hf U 0 v v -/ ring
  have y2 : Vf W 1 3 (T (tp c c) v) (T (tp c c) v) = Vf W 0 1 v v := by rw [Vf,VT1,ic fp,Vf]
  have y3 : Do.L 3 (T (tp c c) v) = Do.L 1 v := by rw [LD.L,UT3,RT3,RT3,ic dv,ic (dv.pot (Do.u.at1 _)),ic (Do.dx.R Do.dx dv),ic (Do.dy.R Do.dy dv)]; /-> ⊢ ip (at1 1 Do.U * v) v + Do.a⁻¹ * ip (R 1 Do.x Do.x v) v + Do.b⁻¹ * ip (R 1 Do.y Do.y v) v + -Do.e * ip v v = Do.L 1 v -/ rfl
  have y4 : Ds.L 1 (T (tp c c) v) = Ds.L 0 v := by rw [LD.L,UT1,RT1,RT1,ic dv,ic (dv.pot (Ds.u.at1 _)),ic (Ds.dx.R Ds.dx dv),ic (Ds.dy.R Ds.dy dv)]; /-> ⊢ ip (at1 0 Ds.U * v) v + Ds.a⁻¹ * ip (R 0 Ds.x Ds.x v) v + Ds.b⁻¹ * ip (R 0 Ds.y Ds.y v) v + -Ds.e * ip v v = Ds.L 0 v -/ rfl
  have Bz : 0 ≤ Vf W 0 2 (T (tp c c) v+t+(s+q)-T φ v) (T (tp c c) v+t+(s+q)-T φ v) := by unfold Vf; /-> ⊢ 0 ≤ ip (Vp W 0 2 * (T (tp c c) v + t + (s + q) - T φ v)) (T (tp c c) v + t + (s + q) - T φ v) -/ exact ipw0 (fun _ => w0 _) _
  have y5 G : Vf W 0 2 (T φ v) G = ip (T (Vp W 0 1*φ) v) G := by rw [Vf,VT0]
  rw [(bV w 0 2).sq2 fp fp,y5,y5] at Bz
  --> Bz : 0 ≤ Vf W 0 2 (T (tp c c) v + t + (s + q)) (T (tp c c) v + t + (s + q)) - 2 * ip (T (Vp W 0 1 * φ) v) (T (tp c c) v + t + (s + q)) + ip (T (Vp W 0 1 * φ) v) (T φ v)
  have dχ : Dif (Vp W 0 1*φ) := fp
  have sχ : sw 0 1 (Vp W 0 1*φ) = Vp W 0 1*φ := by ext x; /-> x : Config 2  ⊢ sw 0 1 (Vp W 0 1 * φ) x = (Vp W 0 1 * φ) x -/ exact congrArg₂ (·*·) (ws _ _) (congrFun sφ x)
  clear y5
  generalize Vp W 0 1*φ = χ at *
  --> χ : Config 2 → ℝ;  hff : nr (R 1 c c χ + tp hc c + e0 • tp c c) ≤ ff
  --> hC : C ≤ 2 * ip hc c - E + 2 * ip χ (tp c c) - ip χ φ - 2 * kp U c lam mu 0 u u - ip (χ + ku + Z) (χ + ku + Z) / D - 4 * ff ^ 2 / g0
  --> val : ∀ (v : Config 2 → ℝ), Dif v → sw 0 1 v = p • v → R 0 c c v = 0 → ip (χ + ku + Z) v ^ 2 / D ≤ …
  --> V : ip (χ + ku + Z) v ^ 2 / D ≤ 2 * hf U 0 v v + Vf W 0 1 v v + 2 * Do.L 1 v + Ds.L 0 v + C * ip v v
  --> Bz : 0 ≤ … - 2 * ip (T χ v) (T (tp c c) v + t + (s + q)) + ip (T χ v) (T φ v);  dχ : Dif χ
  --> sχ : sw 0 1 χ = χ
  have y6 : ip (T χ v) t = ip (T χ v) s := by rw [←ipP fl,flT,sχ,pv,TS',fs,bI.ss hp fp ds]
  ipx at Bz
  --> Bz : 0 ≤ … - 2 * (ip (T χ v) (T (tp c c) v) + ip (T χ v) t + (ip (T χ v) s + ip (T χ v) q)) + ip (T χ v) (T φ v)
  rw [y6,ipTd dχ dv dφ dv,ipTd dχ dv dc dv] at Bz
  --> Bz : 0 ≤ … - 2 * (ip χ (tp c c) * ip v v + ip (T χ v) s + (ip (T χ v) s + ip (T χ v) q)) + ip χ φ * ip v v
  have z0 {y} (a : Dif y) {G : Fn 4} (b : Dif G) (h : R 0 c c G=0) : ip (T (tp c y) v) G = 0 := ipz2 d fp b (by rw [RT0,R0tp,n,one_smul]) h
  have Y := young hg 2 ds (g:=T (R 1 c c χ+tp hc c+e0•tp c c) v) fp
  --> Y : 0 ≤ g0 * ip s s + 2 * 2 * ip (T (R 1 c c χ + tp hc c + e0 • tp c c) v) s + 2 ^ 2 * ip (T (R 1 c c χ + tp hc c + e0 • tp c c) v) (T (R 1 c c χ + tp hc c + e0 • tp c c) v) / g0
  rw [ipTd fp dv fp dv,TA,TA,TS,ipA fp fp ds,ipA fp fp ds,ipS,z0 d ds s0,←RT2,adj d d fp ds,s2] at Y
  --> Y : 0 ≤ g0 * ip s s + 2 * 2 * (ip (T χ v) s + ip (T (tp hc c) v) s + e0 * 0) + 2 ^ 2 * (ip (R 1 c c χ + tp hc c + e0 • tp c c) (R 1 c c χ + tp hc c + e0 • tp c c) * ip v v) / g0
  have Y' := div_le_div_of_nonneg_right (mul_le_mul_of_nonneg_right (nrle hff) (ip0 v)) hg.le
  --> Y' : ip (R 1 c c χ + tp hc c + e0 • tp c c) (R 1 c c χ + tp hc c + e0 • tp c c) * ip v v / g0 ≤ ff ^ 2 * ip v v / g0
  have Q1 := pauli4 hD (r:=χ+ku+Z) fp dv Aq Bq
  --> Q1 : 0 ≤ D / 4 * ip q q + 2 * ip (T (χ + ku + Z) v) q + (ip (χ + ku + Z) (χ + ku + Z) * ip v v + ip (χ + ku + Z) v ^ 2) / D
  have Zq : ip (T Z v) q = 0 := by
    obtain ⟨y,y',a,b,rfl⟩ := hZ
    --> Aa : An 0 1 a✝;  a2 : R 2 c c a✝ = a✝;  a3 : R 3 c c a✝ = 0;  Ab : An 0 1 b✝;  Bb : An 2 3 b✝
    --> b2' : R 2 c c b✝ = 0;  N0 : ip ψ ψ = 2 * ip a✝ a✝ + ip b✝ b✝
    --> H0 : hf U 0 ψ ψ = 2 * hf U 0 a✝ a✝ + hf U 0 b✝ b✝
    --> S0 : Vf W 0 1 ψ ψ = 2 * Vf W 0 1 a✝ a✝ + Vf W 0 1 b✝ b✝
    --> O0 : Vf W 0 2 ψ ψ = Vf W 0 3 a✝ a✝ + Vf W 0 2 (a✝ + b✝) (a✝ + b✝);  da : Dif a✝;  db : Dif b✝
    --> Hb : hf U 0 b✝ b✝ = hf U 1 t t + ip hc c * ip t t + 2 * ip (R 0 hc c t) q + hf U 0 q q
    --> Nb : ip b✝ b✝ = 2 * ip t t + ip q q;  x5 : 0 ≤ Vf W 0 1 b✝ b✝;  Ha : hf U 0 a✝ a✝ = …
    --> Na : ip a✝ a✝ = 2 * ip (T (tp c c) v) (T (tp c c) v) + ip s s
    --> O1 : Vf W 0 3 a✝ a✝ = Vf W 1 3 (T (tp c c) v) (T (tp c c) v) + Vf W 0 3 (T (tp c c) v + s) (T (tp c c) v + s)
    --> ea : T (tp c c) v + -1 • sw 0 1 (T (tp c c) v) + s = a✝;  O2 : Vf W 0 2 (a✝ + b✝) (a✝ + b✝) = …
    --> Cs : Ds.L 1 (T (tp c c) v) ≤ Vf W 0 1 a✝ a✝ + (1 - al) * hf U 0 s s + (1 - al) * hf U 1 s s + bs * ip s s
    --> y y' : Space → ℝ;  a : Dif y;  b : Dif y';  dZ : Dif (tp c y + tp y' c)
    --> hC : C ≤ … - ip (χ + ku + (tp c y + tp y' c)) (χ + ku + (tp c y + tp y' c)) / D - 4 * ff ^ 2 / g0
    --> val : ∀ (v : Config 2 → ℝ), Dif v → sw 0 1 v = p • v → R 0 c c v = 0 → ip (χ + ku + (tp c y + tp y' c)) v ^ 2 / D ≤ …
    --> V : ip (χ + ku + (tp c y + tp y' c)) v ^ 2 / D ≤ …
    --> Q1 : 0 ≤ D / 4 * ip q q + 2 * ip (T (χ + ku + (tp c y + tp y' c)) v) q + (ip (χ + ku + (tp c y + tp y' c)) (χ + ku + (tp c y + tp y' c)) * ip v v + ip (χ + ku + (tp c y + tp y' c)) v ^ 2) / D
    --> ⊢ ip (T (tp c y + tp y' c) v) q = 0
    rw [TA,ipA fp fp dq,z0 a dq q0,ipz2 d fp dq (by rw [RT2,R1tp,n,one_smul]) q2]; /-> ⊢ 0 + 0 = 0 -/ simp
  have y7 : hf U 2 (T u v) q = hf U 0 (T u v) q := by rw [←hfP fl,flT,su,pv,TS',fq,(bH pu _).ss hp fp dq]; /-> ⊢ hf U (fl 2) (T u v) q = hf U 0 (T u v) q -/ rfl
  rw [TA,TA,ipA fp fp dq,ipA fp fp dq,Zq,←ak.lift pu du dk dv dq,y7] at Q1
  --> Q1 : 0 ≤ D / 4 * ip q q + 2 * (ip (T χ v) q + (1 * hf U 0 (T u v) q + 1 * hf U 0 (T u v) q + -2 * lam * ip (T u v) q) + 0) + …
  have Q2 := pauliK X du dv Bq
  --> Q2 : 4 * kp U c lam mu 0 (T u v) q ≤ kp U c lam mu 0 q q + 2 * kp U c lam mu 0 u u * ip v v
  rw [kpq X fp dq q0,kpq X dq dq q0] at Q2
  --> Q2 : 4 * (hf U 0 (T u v) q - lam * ip (T u v) q) ≤ hf U 0 q q - lam * ip q q + 2 * kp U c lam mu 0 u u * ip v v
  rw [RT0,R0tp,n,one_smul,y1] at Ha
  --> Ha : hf U 0 a a = hf U 0 v v + ip hc c * ip (T (tp c c) v) (T (tp c c) v) + 2 * ip (T (tp hc c) v) s + hf U 0 s s
  rw [y3] at Co; rw [y4,x1] at Cs
  --> Co : Do.L 1 v ≤ Vf W 0 3 (T (tp c c) v + s) (T (tp c c) v + s) + al * hf U 0 s s + 1 / 2 * hf U 3 s s + bo * ip s s
  --> Cs : Ds.L 0 v ≤ Vf W 0 1 a a + (1 - al) * hf U 0 s s + (1 - al) * hf U 0 s s + bs * ip s s
  rw [N0,H0,S0,O0,O1,O2,Ha,Hb,Na,Nb,x2,x3,x4,y2,ic dv]
  linear_combination 4*V+8*Co+4*Cs+2*x5+4*x6+4*Bz+4*Y+16*Y'+4*Q1+4*Q2+mul_le_mul_of_nonneg_right b1 (ip0 q)+4*mul_le_mul_of_nonneg_right b2 (ip0 s)+4*mul_le_mul_of_nonneg_right hC (ip0 v)
end LN
end
end

-- Module B5
section
noncomputable section
namespace LN
open QM Function Finset
section
variable {E : Type*} [NormedAddCommGroup E] [NormedSpace ℝ E] [MeasureSpace E] [BorelSpace E] [FiniteDimensional ℝ E] [(volume : Measure E).IsAddHaarMeasure] {e e' : ℕ → E → ℝ} {f : E → ℝ} {n m : ℕ} {x y : ℕ → ℝ}
def lc (n : ℕ) (x : ℕ → ℝ) (e : ℕ → E → ℝ) : E → ℝ := ∑ i∈range n,x i•e i
theorem lca (z) : lc n x e z = ∑ i∈range n,x i*e i z := by simp [lc]
theorem dlc (h : ∀ i,Dif (e i)) : Dif (lc n x e) := .sum _ fun i _ => (h i).smul _
theorem BF.lc {B} (H : BF B) (h : ∀ i,Dif (e i)) (d : Dif f) : B (lc n x e) f = ∑ i∈range n,x i*B (e i) f := by
  induction n with
  --> ⊢ B (LN.lc 0 x e) f = ∑ i ∈ range 0, x i * B (e i) f
  | zero => simp [LN.lc,H.z]
  --> k : B (LN.lc n x e) f = ∑ i ∈ range n, x i * B (e i) f
  --> ⊢ B (LN.lc (n + 1) x e) f = ∑ i ∈ range (n + 1), x i * B (e i) f
  | succ n k => rw [sum_range_succ,←k,←H.s,←H.a (dlc h) ((h n).smul _) d,LN.lc,sum_range_succ]; /-> ⊢ B (∑ x_1 ∈ range n, x x_1 • e x_1 + x n • e n) f = B (LN.lc n x e + x n • e n) f -/ rfl
theorem BF.lc' {B} (H : BF B) (h : ∀ i,Dif (e i)) (d : Dif f) : B f (LN.lc n x e) = ∑ i∈range n,x i*B f (e i) := by rw [H.c d (dlc h),H.lc h d]; /-> ⊢ ∑ i ∈ range n, x i * B (e i) f = ∑ i ∈ range n, x i * B f (e i) -/ simp only [H.c d (h _)]
theorem BF.lc2 {B} (H : BF B) (h : ∀ i,Dif (e i)) (h' : ∀ i,Dif (e' i)) : B (LN.lc n x e) (LN.lc m y e') = ∑ i∈range n,x i*∑ j∈range m,y j*B (e i) (e' j) := by rw [H.lc h (dlc h')]; /-> ⊢ ∑ i ∈ range n, x i * B (e i) (LN.lc m y e') = ∑ i ∈ range n, x i * ∑ j ∈ range m, y j * B (e i) (e' j) -/ simp only [H.lc' h' (h _)]
theorem lemL {K} (H : BF K) {g w k : ℕ → E → ℝ} {ω : ℕ → ℝ} {δ:ℝ} (d0 : 0<δ) (dg : ∀ i,Dif (g i)) (dw : ∀ i,Dif (w i)) (dk : ∀ i,Dif (k i))
    (act : ∀ i f,Dif f → K (w i) f=ip (k i) f) (pos : ∀ f,Dif f → 0 ≤ K f f+∑ l∈range m,ω l*ip (g l) f^2) (nm : n ≤ m)
    (C : ℕ → ℕ → ℝ) (hC : ∀ i l,C i l=ω l*(ip (g l) (w i)-if l=i then 1 else 0))
    (P : Numerics.psd n fun i j => (if i=j then ω i else 0)-ip (k i) (w j)-(∑ l∈range m,ω l*ip (g l) (w i)*ip (g l) (w j))-(ip (k i) (k j)+(∑ l∈range m,C i l*ip (g l) (k j))+(∑ l∈range m,C j l*ip (g l) (k i))+∑ l∈range m,C i l*∑ r∈range m,C j r*ip (g l) (g r))/δ) (d : Dif f) :
    ∑ l∈range n,ω l*ip (g l) f^2 ≤ K f f+∑ l∈range m,ω l*ip (g l) f^2+δ*ip f f := by
  let A (f f' : E → ℝ) := K f f'+∑ l∈range m,ω l*ip (g l) f*ip (g l) f'
  have bA : BF A := H.add ⟨fun _ _ => sum_congr rfl fun _ _ => by ring,fun a b c => by simp [ipA' a b (dg _),mul_add,add_mul,sum_add_distrib],fun t => by simp only [ipS',mul_sum]; /-> t : ℝ  ⊢ ∑ x ∈ range m, ω x * (t * ip (g x) f✝) * ip (g x) g✝ = ∑ i ∈ range m, t * (ω i * ip (g i) f✝ * ip (g i) g✝) -/ exact sum_congr rfl fun _ _ => by ring⟩
  have eA f : A f f = K f f+∑ l∈range m,ω l*ip (g l) f^2 := by simp [A,pow_two,mul_assoc]
  let r i := k i+lc m (C i) g
  have dr i : Dif (r i) := (dk i).add (dlc dg)
  let t i := ip (g i) f
  have a := pos _ (d.sub (dlc (n:=n) (x:=t) dw)); rw [←eA,bA.sq2 d (dlc dw),bA.lc2 dw dw,bA.lc dw d] at a
  --> a : 0 ≤ A f f - 2 * ∑ i ∈ range n, t i * A (w i) f + ∑ i ∈ range n, t i * ∑ j ∈ range n, t j * A (w i) (w j)
  have b := young d0 1 d (dlc (n:=n) (x:=t) dr); rw [bI.lc2 dr dr,bI.lc dr d] at b
  --> b : 0 ≤ δ * ip f f + 2 * 1 * ∑ i ∈ range n, t i * ip (r i) f + (1 ^ 2 * ∑ i ∈ range n, t i * ∑ j ∈ range n, t j * ip (r i) (r j)) / δ
  have c : ∑ i∈range n,t i*A (w i) f = ∑ i∈range n,t i*ip (r i) f+∑ l∈range n,ω l*ip (g l) f^2 := by
    rw [←sum_add_distrib]; refine sum_congr rfl fun i hi => ?_
    --> i : ℕ;  hi : i ∈ range n  ⊢ t i * A (w i) f = t i * ip (r i) f + ω i * ip (g i) f ^ 2
    have : i < m := (mem_range.1 hi).trans_le nm
    simp [A,r,ipA (dk i) (dlc dg) d,bI.lc dg d,act i f d,hC,mul_sub,sub_mul,this,t]; /-> ⊢ ip (g i) f * (ip (k i) f + ∑ l ∈ range m, ω l * ip (g l) (w i) * ip (g l) f) = ip (g i) f * (ip (k i) f + (∑ x ∈ range m, ω x * ip (g x) (w i) * ip (g x) f - ω i * ip (g i) f)) + ω i * ip (g i) f ^ 2 -/ ring
  have p : 0 ≤ ∑ i∈range n,∑ j∈range n,((if i=j then ω i*ip (g i) f^2 else 0)-t i*(t j*A (w i) (w j))-t i*(t j*ip (r i) (r j))/δ) := by
    refine (P t).trans_eq (sum_congr rfl fun i _ => sum_congr rfl fun j _ => ?_)
    --> i : ℕ;  x✝¹ : i ∈ range n;  j : ℕ;  x✝ : j ∈ range n
    --> ⊢ t i * (fun i j => (if i = j then ω i else 0) - ip (k i) (w j) - ∑ l ∈ range m, ω l * ip (g l) (w i) * ip (g l) (w j) - (ip (k i) (k j) + ∑ l ∈ range m, C i l * ip (g l) (k j) + ∑ l ∈ range m, C j l * ip (g l) (k i) + ∑ l ∈ range m, C i l * ∑ r ∈ range m, C j r * ip (g l) (g r)) / δ) i j * t j = … - t i * (t j * ip (r i) (r j)) / δ
    simp only [A,r]; rw [act i _ (dw j),ipA (dk i) (dlc dg) (dr j),ipA' (dk j) (dlc dg) (dk i),ipA' (dk j) (dlc dg) (dlc dg),bI.lc2 dg dg,ipc (k i) (lc _ _ _),bI.lc dg (dk _),bI.lc dg (dk _)]
    --> ⊢ t i * (… - …) * t j = … - t i * (t j * (ip (k i) (w j) + ∑ l ∈ range m, ω l * ip (g l) (w i) * ip (g l) (w j))) - t i * (t j * (ip (k i) (k j) + ∑ i_1 ∈ range m, C j i_1 * ip (g i_1) (k i) + (∑ i_1 ∈ range m, C i i_1 * ip (g i_1) (k j) + ∑ i_1 ∈ range m, C i i_1 * ∑ j_1 ∈ range m, C j j_1 * ip (g i_1) (g j_1)))) / δ
    split_ifs with h <;> simp only [t,h] <;> ring
  simp +contextual only [sum_sub_distrib,←sum_div,←mul_sum,sum_ite_eq,if_true] at p
  --> p : 0 ≤ ∑ x ∈ range n, ω x * ip (g x) f ^ 2 - ∑ x ∈ range n, t x * ∑ i ∈ range n, t i * A (w x) (w i) - (∑ i ∈ range n, t i * ∑ i_1 ∈ range n, t i_1 * ip (r i) (r i_1)) / δ
  rw [←eA]; /-> ⊢ ∑ l ∈ range n, ω l * ip (g l) f ^ 2 ≤ A f f + δ * ip f f -/ linear_combination a+b+p-2*c
end
theorem few {v : F1} {Z C : ℝ} (P : Space) (n k : ℕ) (hk : (hydrogenShells n).card ≤ k) (z : 0<Z) (pv : Pot v) (h : ∀ x,x≠P → -C ≤ v x+(1/8000)/‖x-P‖^2+(999/1000*Z)/‖x-P‖) : FewBelow Trial (form₁ v) (999/1000*bohrLevel Z n-C) k := by
  have wv := pv.s.weight
  --> wv : Weight v
  refine fewBelow_trial wv ((isL2Form_form₁ wv).test.fewBelow (hydrogenShells n) (fun q x => hydrogenState Z q (x-P)) (fun q hq => ((trial_hydrogenState z hq).comp (Proper.id.sub_const P)).memLp) hk fun f t o => ?_)
  --> f : Space → ℝ;  t : Test f
  --> o : ∀ a ∈ hydrogenShells n, ∫ (x : Space), hydrogenState Z a (x - P) * f x = 0
  --> ⊢ (999 / 1000 * bohrLevel Z n - C) * ∫ (x : Space), f x ^ 2 ≤ form₁ v f f
  have a := hydrogen_shells z P n t
  --> a : (bohrLevel Z n * ∫ (x : Space), f x ^ 2) - ∑ q ∈ hydrogenShells n, (bohrLevel Z n - bohrLevel Z (q.2.2 + q.1)) * (∫ (x : Space), hydrogenState Z q (x - P) * f x) ^ 2 ≤ form₁ (fun x => -Z / ‖x - P‖) f f
  rw [sum_eq_zero (fun q hq => by rw [o q hq]; simp),form₁_self fp t.trial] at a
  --> a : … - 0 ≤ (∫ (x : Space), gradSq f x) / 2 + ∫ (x : Space), -Z / ‖x - P‖ * f x ^ 2
  have b := hardy t P
  --> b : ∫ (x : Space), 1 / ‖x - P‖ ^ 2 * f x ^ 2 ≤ 4 * ∫ (x : Space), gradSq f x
  have c : ∫ x,(-C*f x^2+999/1000*(-Z/‖x-P‖*f x^2)) ≤ ∫ x,(v x*f x^2+1/8000*(1/‖x-P‖^2*f x^2)) := integral_mono_ae fp fp ((volume.ae_ne P).mono fun x hx => by dsimp only; /-> x : Space;  hx : x ≠ P  ⊢ -C * f x ^ 2 + 999 / 1000 * (-Z / ‖x - P‖ * f x ^ 2) ≤ v x * f x ^ 2 + 1 / 8000 * (1 / ‖x - P‖ ^ 2 * f x ^ 2) -/ linear_combination f x^2*h x hx)
  rw [integral_add fp fp,integral_add fp fp] at c; simp only [integral_const_mul] at c
  --> c : (-C * ∫ (a : Space), f a ^ 2) + 999 / 1000 * ∫ (a : Space), -Z / ‖a - P‖ * f a ^ 2 ≤ (∫ (a : Space), v a * f a ^ 2) + 1 / 8000 * ∫ (a : Space), 1 / ‖a - P‖ ^ 2 * f a ^ 2
  rw [form₁_self wv t.trial]; /-> ⊢ … ≤ (∫ (x : Space), gradSq f x) / 2 + ∫ (x : Space), v x * f x ^ 2 -/ linarith
def PN : Space := !₂[0,0,-0.63]
def PL : Space := !₂[0,0,1.47]
theorem nucR : nuclearRepulsion nuclei = 10 := by
  simp [nuclearRepulsion,nuclei,EuclideanSpace.norm_eq,Fin.sum_univ_three,Real.sqrt_sq_eq_abs]; norm_num
theorem red {U W : F1} {E:ℝ} (u : Pot U) (w : Pot W) (ws : ∀ x y,W (x-y)=W (y-x))
    (hU : ∀ x,x≠PN → x≠PL → U x+7/‖x-PN‖+3/‖x-PL‖ ≤ 3/40000000*(1/‖x-PN‖^2+1/‖x-PL‖^2)) (hW : ∀ x,x≠0 → W x ≤ 1/‖x‖+3/200)
    (h : ∀ (p:ℝ) (ψ : Fn 4),p^2=1 → An 0 1 ψ → An 2 3 ψ → pm fl ψ=p•ψ → E*ip ψ ψ ≤ 4*hf U 0 ψ ψ+4*Vf W 0 2 ψ ψ+2*Vf W 0 1 ψ ψ) : E+991/100 ≤ quantity := by
  refine (regular_molecule 4 2 nuclei).le_groundEnergy_iff.2 fun ψ t P => ?_
  --> ψ : (Fin 4 → Space) → ℝ;  t : Test ψ;  P : (molecule 4 2 nuclei).Allowed ψ
  --> ⊢ (E + 991 / 100) * ∫ (x : Fin 4 → Space), ψ x ^ 2 ≤ (molecule 4 2 nuclei).energy ψ
  have d : Dif ψ := ⟨t.trial,t.differentiable⟩
  have A : An 0 1 ψ := ⟨by decide,d,funext (P 0 1 (by decide) (by decide))⟩
  have B : An 2 3 ψ := ⟨by decide,d,funext (P 2 3 (by decide) (by decide))⟩
  have ff : pm fl (pm fl ψ)=ψ := by rw [pmpm,show fl*fl=1 by decide]; /-> ⊢ pm 1 ψ = ψ -/ rfl
  have k (p:ℝ) (hp : p^2=1) := h p (ψ+p•pm fl ψ) hp
    ⟨by decide,fp,by rw [swA,swS,A.s,sw,pmpm,show Equiv.swap 0 1*fl=fl*Equiv.swap 2 3 by decide,←pmpm,←sw,B.s,pmN]; /-> p : ℝ;  hp : p ^ 2 = 1  ⊢ -ψ + p • -pm fl ψ = -(ψ + p • pm fl ψ) -/ module⟩
    ⟨by decide,fp,by rw [swA,swS,B.s,sw,pmpm,show Equiv.swap 2 3*fl=fl*Equiv.swap 0 1 by decide,←pmpm,←sw,A.s,pmN]; module⟩
    (by rw [pmA,pmS,ff,smul_add,smul_smul,←pow_two,hp]; /-> p : ℝ;  hp : p ^ 2 = 1  ⊢ pm fl ψ + p • ψ = p • ψ + 1 • pm fl ψ -/ module)
  --> k : ∀ (p : ℝ), p ^ 2 = 1 → E * ip (ψ + p • pm fl ψ) (ψ + p • pm fl ψ) ≤ 4 * hf U 0 (ψ + p • pm fl ψ) (ψ + p • pm fl ψ) + 4 * Vf W 0 2 (ψ + p • pm fl ψ) (ψ + p • pm fl ψ) + 2 * Vf W 0 1 (ψ + p • pm fl ψ) (ψ + p • pm fl ψ)
  have k := add_le_add (k 1 (by simp)) (k (-1) (by simp))
  --> k : E * ip (ψ + 1 • pm fl ψ) (ψ + 1 • pm fl ψ) + E * ip (ψ + -1 • pm fl ψ) (ψ + -1 • pm fl ψ) ≤ 4 * hf U 0 (ψ + 1 • pm fl ψ) (ψ + 1 • pm fl ψ) + 4 * Vf W 0 2 (ψ + 1 • pm fl ψ) (ψ + 1 • pm fl ψ) + 2 * Vf W 0 1 (ψ + 1 • pm fl ψ) (ψ + 1 • pm fl ψ) + (4 * hf U 0 (ψ + -1 • pm fl ψ) (ψ + -1 • pm fl ψ) + 4 * Vf W 0 2 (ψ + -1 • pm fl ψ) (ψ + -1 • pm fl ψ) + 2 * Vf W 0 1 (ψ + -1 • pm fl ψ) (ψ + -1 • pm fl ψ))
  simp only [bI.sq _ d (d.pm fl),(bH u 0).sq _ d (d.pm fl),(bV w _ _).sq _ d (d.pm fl),ipP] at k
  have a1 := hfP (U:=U) fl 2 ψ ψ; have a2 := VP (W:=W) fl 2 0 ψ ψ; have a3 := VP (W:=W) fl 2 3 ψ ψ
  --> a1 : hf U (fl 2) (pm fl ψ) (pm fl ψ) = hf U 2 ψ ψ
  --> a2 : Vf W (fl 2) (fl 0) (pm fl ψ) (pm fl ψ) = Vf W 2 0 ψ ψ
  --> a3 : Vf W (fl 2) (fl 3) (pm fl ψ) (pm fl ψ) = Vf W 2 3 ψ ψ
  simp only [fl4] at a1 a2 a3
  --> a1 : hf U 0 (pm fl ψ) (pm fl ψ) = hf U 2 ψ ψ;  a2 : Vf W 0 2 (pm fl ψ) (pm fl ψ) = Vf W 2 0 ψ ψ
  --> a3 : Vf W 0 1 (pm fl ψ) (pm fl ψ) = Vf W 2 3 ψ ψ
  have sh {i j} (A : An i j ψ) k l (e : Equiv.swap i j k=l) : hf U k ψ ψ = hf U l ψ ψ := by rw [←hfP (Equiv.swap i j),←sw,A.s,e,(bH u _).n,(bH u _).n' d d,neg_neg]
  have sv {i j} (A : An i j ψ) k l k' l' (e : Equiv.swap i j k=k' ∧ Equiv.swap i j l=l') : Vf W k l ψ ψ = Vf W k' l' ψ ψ := by rw [←VP (Equiv.swap i j),←sw,A.s,e.1,e.2,(bV w _ _).n,(bV w _ _).n' d d,neg_neg]
  rw [a1,a2,a3,Vs ws 0 2,Vs ws 0 1,Vs ws 2 3] at k
  have o (i : Fin 4) : hf U i ψ ψ ≤ (∫ x,gradSqOf i ψ x)/2-(∫ x,7/‖x i-PN‖*ψ x^2)-∫ x,3/‖x i-PL‖*ψ x^2 := by
    have s := (u.at1 i).s
    --> s : Slow (at1 i U)
    generalize hg : at1 i U = V at s
    --> V : Config 4 → ℝ;  hg : at1 i U = V;  s : Slow V
    have c : ∫ x,(V x*ψ x^2+7/‖x i-PN‖*ψ x^2+3/‖x i-PL‖*ψ x^2) ≤ ∫ x,3/40000000*(1/‖x i-PN‖^2*ψ x^2+1/‖x i-PL‖^2*ψ x^2) := integral_mono_ae fp fp ((ae_particle ((volume.ae_ne PN).and (volume.ae_ne PL)) i).mono fun x hx => by subst hg; dsimp only [at1]; /-> x : Config 4;  hx : x i ≠ PN ∧ x i ≠ PL;  s : Slow (at1 i U)  ⊢ U (x i) * ψ x ^ 2 + 7 / ‖x i - PN‖ * ψ x ^ 2 + 3 / ‖x i - PL‖ * ψ x ^ 2 ≤ 3 / 40000000 * (1 / ‖x i - PN‖ ^ 2 * ψ x ^ 2 + 1 / ‖x i - PL‖ ^ 2 * ψ x ^ 2) -/ linear_combination ψ x^2*hU _ hx.1 hx.2)
    rw [integral_const_mul,integral_add fp fp,integral_add fp fp,integral_add fp fp] at c
    --> c : ((∫ (a : Config 4), V a * ψ a ^ 2) + ∫ (a : Config 4), 7 / ‖a i - PN‖ * ψ a ^ 2) + ∫ (a : Config 4), 3 / ‖a i - PL‖ * ψ a ^ 2 ≤ 3 / 40000000 * ((∫ (a : Fin 4 → Space), 1 / ‖a i - PN‖ ^ 2 * ψ a ^ 2) + ∫ (a : Fin 4 → Space), 1 / ‖a i - PL‖ ^ 2 * ψ a ^ 2)
    have e : ∑ k,ip (pd (unitOf i k) ψ) (pd (unitOf i k) ψ) = ∫ x,gradSqOf i ψ x := by unfold gradSqOf; rw [integral_finsetSum _ fun _ _ => fp]; /-> ⊢ ∑ k, ip (pd (unitOf i k) ψ) (pd (unitOf i k) ψ) = ∑ i_1, ∫ (a : Config 4), pd (unitOf i i_1) ψ a ^ 2 -/ simp only [ipsq]
    rw [hf,e,hg,←ipw,kap]; /-> ⊢ (0.9999988 / 2 * ∫ (x : Config 4), gradSqOf i ψ x) + ∫ (x : Config 4), V x * ψ x ^ 2 ≤ … -/ linarith [hardy_nucleus t i PN,hardy_nucleus t i PL]
  have v (i j : Fin 4) (n : i≠j) : Vf W i j ψ ψ ≤ (∫ x,1/‖x i-x j‖*ψ x^2)+3/200*∫ x,ψ x^2 := by
    rw [←integral_const_mul,←integral_add fp fp]
    --> ⊢ Vf W i j ψ ψ ≤ ∫ (a : Fin 4 → Space), 1 / ‖a i - a j‖ * ψ a ^ 2 + 3 / 200 * ψ a ^ 2
    exact integral_mono_ae (ii (d.pot (w.vp i j)).r d.r) fp (ae_distinct.mono fun x hx => by simp only [Pi.mul_apply,Vp]; /-> x : Config 4;  hx : ∀ (i j : Fin 4), i ≠ j → x i ≠ x j  ⊢ W (x i - x j) * ψ x * ψ x ≤ 1 / ‖x i - x j‖ * ψ x ^ 2 + 3 / 200 * ψ x ^ 2 -/ linear_combination ψ x^2*hW _ (sub_ne_zero.2 (hx i j n)))
  rw [energy_eq (.molecule _ _) t.trial]
  --> ⊢ … ≤ ∑ i, (∫ (x : Config 4), gradSqOf i ψ x) / (2 * (molecule 4 2 nuclei).mass i) + ∫ (x : Fin 4 → Space), (molecule 4 2 nuclei).potential x * ψ x ^ 2
  have e : (molecule 4 2 nuclei).potential = fun x => ∑ i,((∑ j∈Iio i,1/‖x i-x j‖)-(7/‖x i-PN‖+3/‖x i-PL‖))+10 := by
    simp only [molecule,nucR]; /-> ⊢ (fun x => coulomb nuclei x + 10) = … -/ simp only [coulomb,nuclei,PN,PL,List.map,List.sum_cons,List.sum_nil,add_zero]
  rw [e]; simp only [molecule,add_mul _ _ (ψ _^2),sub_mul,sum_mul]
  --> ⊢ … ≤ ∑ i, (∫ (x : Config 4), gradSqOf i ψ x) / (2 * 1) + ∫ (x : Fin 4 → Space), ∑ x_1, (∑ i < x_1, 1 / ‖x x_1 - x i‖ * ψ x ^ 2 - (7 / ‖x x_1 - PN‖ * ψ x ^ 2 + 3 / ‖x x_1 - PL‖ * ψ x ^ 2)) + 10 * ψ x ^ 2
  simp (disch := fun_prop) only [integral_add,integral_sub,integral_finsetSum,integral_const_mul]
  --> ⊢ … ≤ … + (∑ x, ((∑ i < x, ∫ (a : Fin 4 → Space), 1 / ‖a x - a i‖ * ψ a ^ 2) - ((∫ (a : Fin 4 → Space), 7 / ‖a x - PN‖ * ψ a ^ 2) + ∫ (a : Fin 4 → Space), 3 / ‖a x - PL‖ * ψ a ^ 2)) + 10 * ∫ (x : Fin 4 → Space), ψ x ^ 2)
  simp +decide only [Fin.sum_univ_four,←filter_gt_eq_Iio,sum_filter,if_true,if_false]
  rw [←ipsq ψ] at k
  linarith [o 0,o 1,o 2,o 3,v 1 0 (by decide),v 2 0 (by decide),v 3 0 (by decide),v 2 1 (by decide),v 3 1 (by decide),v 3 2 (by decide),sh A 0 1 (by decide),sh B 2 3 (by decide),sv A 2 0 2 1 (by decide),sv B 2 0 3 0 (by decide),sv B 2 1 3 1 (by decide)]
end LN
end
end

-- Module C1
section
noncomputable section
namespace LN
open QM QM.ECG Function Finset Numerics Real
def gs (j : ℕ) (s : ℝ) := ∑ m∈range (cn j),we j m*exp (-ga j m*s)
def rad (j : ℕ) (s : ℝ) := if j=0 then s else if j=1 then 1 else gs j s
theorem ga0 (j m) : 0 ≤ ga j m := abs_nonneg _
section
variable {E : Type*} [NormedAddCommGroup E] [NormedSpace ℝ E] {A : E → Space}
theorem prad (j) (t : Tempered A) (d : Differentiable ℝ A) : Pot fun x => rad j (‖A x‖^2) := by
  have := d.norm_sq ℝ
  --> this : Differentiable ℝ fun y => ‖A y‖ ^ 2
  unfold rad gs; split_ifs
  --> h✝ : j = 0  ⊢ Pot fun x => ‖A x‖ ^ 2
  · exact ⟨t.norm.pow 2,this⟩
  --> h✝¹ : ¬j = 0;  h✝ : j = 1  ⊢ Pot fun x => 1
  · exact ⟨fp,fp⟩
  --> h✝¹ : ¬j = 0;  h✝ : ¬j = 1  ⊢ Pot fun x => ∑ m ∈ range (cn j), we j m * rexp (-ga j m * ‖A x‖ ^ 2)
  · exact ⟨.sum _ fun m _ => (Tempered.const _).mul (t.gaussian (ga0 _ _)),.fun_sum fun m _ => ((this.const_mul _).exp).const_mul _⟩
end
def rp (j : ℕ) (P : Space) : F1 := fun x => rad j (‖x-P‖^2)
@[fun_prop] theorem prp (j P) : Pot (rp j P) := prad j fp fp
section
variable {N : ℕ} {K : Matrix (Fin N) (Fin N) ℝ}
theorem pc (j) (u : Fin N → ℝ) (P) : Pot fun x => rad j (‖combo u x-P‖^2) := prad j (by unfold combo; fun_prop) (by unfold combo; /-> ⊢ Differentiable ℝ fun x => ∑ i, u i • x i - P -/ fun_prop)
theorem cov0 (h : K.PosDef) (u) : 0 ≤ cov K u u := by by_cases z : u=0; simp [z,cov]; exact (cov_pos h z).le
theorem avG (h : K.PosDef) (j m u P) {F : Fn N} (s : Slow F) (y : ℝ → ℝ) (k : ∀ θ,(pulledCov K u θ).PosDef → avg (pulledCov K u θ) (pulledCentre K u θ m P) F=y θ) : avg K m (fun x => gs j (‖combo u x-P‖^2)*F x) = ∑ i∈range (cn j),we j i*pull (ga j i) (cov K u u) (-‖combo u m-P‖^2)*y (ga j i/(1+ga j i*cov K u u)) := by
  simp only [gs,sum_mul,mul_assoc]
  --> ⊢ (avg K m fun x => ∑ x_1 ∈ range (cn j), we j x_1 * (rexp (-ga j x_1 * ‖combo u x - P‖ ^ 2) * F x)) = ∑ x ∈ range (cn j), we j x * (pull (ga j x) (cov K u u) (-‖combo u m - P‖ ^ 2) * y (ga j x / (1 + ga j x * cov K u u)))
  rw [avg_sum h _ fun i _ => ((Slow.const _).mul ((Slow.exp (Tempered.gaussian (by unfold combo; fun_prop) (ga0 j i))).mul s)).weight]
  --> ⊢ (∑ i ∈ range (cn j), avg K m fun x => we j i * (rexp (-ga j i * ‖combo u x - P‖ ^ 2) * F x)) = …
  refine sum_congr rfl fun i _ => ?_
  --> i : ℕ;  x✝ : i ∈ range (cn j)
  --> ⊢ (avg K m …) = we j i * (pull (ga j i) (cov K u u) (-‖combo u m - P‖ ^ 2) * y (ga j i / (1 + ga j i * cov K u u)))
  have := ga0 j i; have := cov0 h u
  --> this✝ : 0 ≤ ga j i;  this : 0 ≤ cov K u u
  have d : 0<1+ga j i*cov K u u := by positivity
  have e : 1-ga j i/(1+ga j i*cov K u u)*cov K u u=(1+ga j i*cov K u u)⁻¹ := by field_simp; /-> ⊢ 1 + ga j i * cov K u u - ga j i * cov K u u = 1 -/ ring
  rw [avg_const_mul,avg_exp_mul h (ga0 j i) rfl,k _ (posDef_pulledCov h (by positivity) (by linarith [inv_pos.2 d])),e,sqrt_inv,inv_pow,pow_succ (√_),sq_sqrt d.le,inv_mul_eq_div]
  --> ⊢ we j i * (rexp (-(ga j i / (1 + ga j i * cov K u u)) * ‖combo u m - P‖ ^ 2) / ((1 + ga j i * cov K u u) * √(1 + ga j i * cov K u u)) * …) = we j i * (pull (ga j i) (cov K u u) (-‖combo u m - P‖ ^ 2) * y (ga j i / (1 + ga j i * cov K u u)))
  simp only [pull]; congr 4; /-> ⊢ … * ‖combo u m - P‖ ^ 2 = ga j i * -‖combo u m - P‖ ^ 2 / (1 + ga j i * cov K u u) -/ ring
theorem av1 (h : K.PosDef) (j m u P) : avg K m (fun x => rad j (‖combo u x-P‖^2)) = A1 j (cov K u u) (‖combo u m-P‖^2) := by
  simp only [rad,A1]; split_ifs
  --> h✝ : j = 0  ⊢ (avg K m fun x => ‖combo u x - P‖ ^ 2) = ‖combo u m - P‖ ^ 2 + 3 / 2 * cov K u u
  · exact avg_sq h ..
  --> h✝¹ : ¬j = 0;  h✝ : j = 1  ⊢ (avg K m fun x => 1) = 1
  · exact avg_const h ..
  --> h✝¹ : ¬j = 0;  h✝ : ¬j = 1
  --> ⊢ (avg K m fun x => gs j (‖combo u x - P‖ ^ 2)) = ∑ m_1 ∈ range (cn j), we j m_1 * pull (ga j m_1) (cov K u u) (-‖combo u m - P‖ ^ 2)
  · simpa using avG h j m u P (F:=fun _ => 1) fp (fun _ => 1) fun _ k => avg_const k ..
theorem av2 (h : K.PosDef) (i j m u P v Q) : avg K m (fun x => rad i (‖combo u x-P‖^2)*rad j (‖combo v x-Q‖^2)) = A2 i j (cov K u u) (cov K u v) (cov K v v) (‖combo u m-P‖^2) (inner ℝ (combo u m-P) (combo v m-Q)) (‖combo v m-Q‖^2) := by
  have G i j u P v Q (a : i≠0) (b : i≠1) : avg K m (fun x => rad i (‖combo u x-P‖^2)*rad j (‖combo v x-Q‖^2)) = AG i j (cov K u u) (cov K u v) (cov K v v) (‖combo u m-P‖^2) (inner ℝ (combo u m-P) (combo v m-Q)) (‖combo v m-Q‖^2) := by
    rw [show rad i=gs i by ext; /-> x✝ : ℝ  ⊢ rad i x✝ = gs i x✝ -/ simp [rad,a,b]]
    --> ⊢ (avg K m fun x => gs i (‖combo u x - P‖ ^ 2) * rad j (‖combo v x - Q‖ ^ 2)) = …
    refine avG h i m u P (pc j v Q).s (fun θ => A1p j θ _ _ _ _ _) fun θ k => ?_
    --> θ : ℝ;  k : (pulledCov K u θ).PosDef
    --> ⊢ (avg (pulledCov K u θ) (pulledCentre K u θ m P) fun x => rad j (‖combo v x - Q‖ ^ 2)) = A1p j θ (cov K u v) (cov K v v) (‖combo u m - P‖ ^ 2) … (‖combo v m - Q‖ ^ 2)
    rw [av1 k,cov_pulledCov,combo_pulledCentre,cov_comm h v u,sub_right_comm,norm_sub_sq_real,inner_smul_right,norm_smul,mul_pow,Real.norm_eq_abs,sq_abs,real_inner_comm]; simp only [A1p]; congr 1; /-> ⊢ ‖combo v m - Q‖ ^ 2 - 2 * (θ * cov K u v * inner ℝ (combo u m - P) (combo v m - Q)) + (θ * cov K u v) ^ 2 * ‖combo u m - P‖ ^ 2 = ‖combo v m - Q‖ ^ 2 - θ * cov K u v * (2 * inner ℝ (combo u m - P) (combo v m - Q) - θ * cov K u v * ‖combo u m - P‖ ^ 2) -/ ring
  unfold A2; split_ifs with a b c d
  --> a : i = 1  ⊢ … = A1 j (cov K v v) (‖combo v m - Q‖ ^ 2)
  · rw [←av1 h]; /-> ⊢ … = avg K m fun x => rad j (‖combo v x - Q‖ ^ 2) -/ simp [a,rad]
  --> a : ¬i = 1;  b : j = 1  ⊢ … = A1 i (cov K u u) (‖combo u m - P‖ ^ 2)
  · rw [←av1 h]; /-> ⊢ … = avg K m fun x => rad i (‖combo u x - P‖ ^ 2) -/ simp [b,rad]
  --> a : ¬i = 1;  b : ¬j = 1;  c : i = 0;  d : j = 0
  --> ⊢ … = (‖combo u m - P‖ ^ 2 + 3 / 2 * cov K u u) * (‖combo v m - Q‖ ^ 2 + 3 / 2 * cov K v v) + 2 * cov K u v * inner ℝ (combo u m - P) (combo v m - Q) + 3 / 2 * cov K u v ^ 2
  · subst c d; /-> a b : ¬0 = 1  ⊢ (avg K m fun x => rad 0 (‖combo u x - P‖ ^ 2) * rad 0 (‖combo v x - Q‖ ^ 2)) = … -/ exact avg_sq_mul_sq h ..
  --> a : ¬i = 1;  b : ¬j = 1;  c : i = 0;  d : ¬j = 0
  --> ⊢ … = AG j i (cov K v v) (cov K u v) (cov K u u) (‖combo v m - Q‖ ^ 2) … (‖combo u m - P‖ ^ 2)
  · rw [cov_comm h u v,real_inner_comm,←G _ _ _ _ _ _ d b]; /-> ⊢ … = avg K m fun x => rad j (‖combo v x - Q‖ ^ 2) * rad i (‖combo u x - P‖ ^ 2) -/ simp only [mul_comm]
  --> a : ¬i = 1;  b : ¬j = 1;  c : ¬i = 0
  --> ⊢ … = AG i j (cov K u u) (cov K u v) (cov K v v) (‖combo u m - P‖ ^ 2) … (‖combo v m - Q‖ ^ 2)
  · exact G _ _ _ _ _ _ c a
end
def ax (z:ℝ) : Space := !₂[0,0,z]
theorem n3 (x : Space) : ‖x‖^2 = x 0^2+x 1^2+x 2^2 := by simp [EuclideanSpace.norm_sq_eq,Fin.sum_univ_three]
theorem i3 (x y : Space) : inner ℝ x y = x 0*y 0+x 1*y 1+x 2*y 2 := by simp [PiLp.inner_apply,Fin.sum_univ_three,mul_comm]
structure GP where
  (a b d y z : ℝ)
  a0 : 0<a
  d0 : 0<d
  dt : b*b<a*d
namespace GP
variable (g h : GP)
def M : Matrix (Fin 2) (Fin 2) ℝ := !![g.a,g.b;g.b,g.d]
def s : Config 2 := ![ax g.y,ax g.z]
def f : Fn 2 := gauss g.M g.s
def fl : GP := ⟨g.d,g.b,g.a,g.z,g.y,g.d0,g.a0,by linarith [g.dt]⟩
theorem pd : g.M.PosDef := by
  refine .of_dotProduct_mulVec_pos (by ext i j; fin_cases i <;> fin_cases j <;> rfl) fun x hx => ?_
  --> x : Fin 2 → ℝ;  hx : x ≠ 0  ⊢ 0 < star x ⬝ᵥ g.M.mulVec x
  simp [M,dotProduct,Matrix.mulVec,Fin.sum_univ_two]
  --> ⊢ 0 < x 0 * (g.a * x 0 + g.b * x 1) + x 1 * (g.b * x 0 + g.d * x 1)
  by_cases z : x 1=0
  --> z : x 1 = 0
  · have : x 0≠0 := fun h => hx (funext (Fin.forall_fin_two.2 ⟨h,z⟩))
    rw [z]; /-> ⊢ 0 < x 0 * (g.a * x 0 + g.b * 0) + 0 * (g.b * x 0 + g.d * 0) -/ linarith [mul_pos g.a0 (mul_self_pos.2 this)]
  --> z : ¬x 1 = 0
  refine pos_of_mul_pos_right (a:=g.a) ?_ g.a0.le
  --> ⊢ 0 < g.a * (x 0 * (g.a * x 0 + g.b * x 1) + x 1 * (g.b * x 0 + g.d * x 1))
  linarith [sq_nonneg (g.a*x 0+g.b*x 1),mul_pos (sub_pos.2 g.dt) (mul_self_pos.2 z)]
theorem dif : Dif g.f := ⟨trial_gauss g.pd _,(contDiff_gauss _ _ (n:=1)).differentiable (by simp)⟩
theorem fe (x) : g.f x = exp (-(g.a*‖x 0-ax g.y‖^2+2*g.b*inner ℝ (x 0-ax g.y) (x 1-ax g.z)+g.d*‖x 1-ax g.z‖^2)) := by
  rw [f,gauss]; congr 2; simp [M,s,real_inner_comm (x 0-_) (x 1-_)]; /-> ⊢ g.a * ‖x 0 - ax g.y‖ ^ 2 + g.b * … + (g.b * inner ℝ (x 0 - ax g.y) (x 1 - ax g.z) + g.d * ‖x 1 - ax g.z‖ ^ 2) = g.a * ‖x 0 - ax g.y‖ ^ 2 + 2 * g.b * inner ℝ (x 0 - ax g.y) (x 1 - ax g.z) + g.d * ‖x 1 - ax g.z‖ ^ 2 -/ ring
def tm (o t : ℕ) : Fn 2 := (fun x => rad (tid o t) (‖combo ![tu o t g.a g.b,tw o t g.b g.d] x-ax (tP o t g.a g.b g.d g.y g.z)‖^2))*g.f
theorem dtm (o t) : Dif (g.tm o t) := g.dif.pot (pc _ _ _)
def op (o : ℕ) : Fn 2 := lc (nt o) (fun t => tc o t g.a g.d) (g.tm o)
theorem dop (o) : Dif (g.op o) := dlc (g.dtm o)
theorem ipo (o O) : ip (g.op o) (h.op O) = Numerics.bil o g.a g.b g.d g.y g.z O h.a h.b h.d h.y h.z := by
  unfold Numerics.bil; extract_lets dt x0 x1 x2 r0 r1 e0 e1
  --> dt x0 x1 x2 r0 r1 e0 e1 : ℝ
  --> ⊢ ip (g.op o) (h.op O) = rexp (-((g.a * e0 + g.b * e1) * (h.y - g.y) + (g.b * e0 + g.d * e1) * (h.z - g.z))) * √(π ^ 2 / dt) ^ 3 * ∑ t ∈ range (nt o), tc o t g.a g.d * ∑ s ∈ range (nt O), tc O s h.a h.d * A3 (tid o t) (tid O s) x0 x1 x2 (g.y + e0) (g.z + e1) (tu o t g.a g.b) (tw o t g.b g.d) (tP o t g.a g.b g.d g.y g.z) (tu O s h.a h.b) (tw O s h.b h.d) (tP O s h.a h.b h.d h.y h.z)
  have P := g.pd.add h.pd
  --> P : (g.M + h.M).PosDef
  have D : (g.M+h.M).det=dt := by simp [M,Matrix.det_fin_two,dt]
  have n : dt≠0 := D ▸ P.det_pos.ne'
  have I : (g.M+h.M)⁻¹= !![x0,x1;x1,x2] := by
    rw [Matrix.inv_def,D,Matrix.adjugate_fin_two]; ext i j; /-> i j : Fin 2  ⊢ (Ring.inverse dt • !![(g.M + h.M) 1 1, -(g.M + h.M) 0 1; -(g.M + h.M) 1 0, (g.M + h.M) 0 0]) i j = !![x0, x1; x1, x2] i j -/ fin_cases i <;> fin_cases j <;> simp [M,x0,x1,x2] <;> ring
  have E0 : (g.a+h.a)*e0+(g.b+h.b)*e1=r0 := by simp only [e0,e1,x0,x1,x2]; field_simp; simp only [dt]; /-> ⊢ (g.a + h.a) * ((g.d + h.d) * r0 + -((g.b + h.b) * r1)) + (g.b + h.b) * (-(r0 * (g.b + h.b)) + (g.a + h.a) * r1) = ((g.a + h.a) * (g.d + h.d) - (g.b + h.b) * (g.b + h.b)) * r0 -/ ring
  have E1 : (g.b+h.b)*e0+(g.d+h.d)*e1=r1 := by simp only [e0,e1,x0,x1,x2]; field_simp; simp only [dt]; /-> ⊢ (g.b + h.b) * ((g.d + h.d) * r0 + -((g.b + h.b) * r1)) + (g.d + h.d) * (-((g.b + h.b) * r0) + r1 * (g.a + h.a)) = ((g.a + h.a) * (g.d + h.d) - (g.b + h.b) * (g.b + h.b)) * r1 -/ ring
  have C : centre g.M h.M g.s h.s= ![ax (g.y+e0),ax (g.z+e1)] := by
    rw [centre,I]; ext i k; /-> i : Fin 2;  k : Fin 3  ⊢ (act !![x0, x1; x1, x2] (act g.M g.s + act h.M h.s) i).ofLp k = (![ax (g.y + e0), ax (g.z + e1)] i).ofLp k -/ fin_cases i <;> fin_cases k <;> simp [act,combo,M,s,ax,e0,e1,x0,x1,x2] <;> field_simp <;> simp only [dt,r0,r1] <;> ring
  clear_value e0 e1 x0 x1 x2
  have S : overlap g.M h.M g.s h.s=exp (-((g.a*e0+g.b*e1)*(h.y-g.y)+(g.b*e0+g.d*e1)*(h.z-g.z)))*√(π^2/dt)^3 := by
    rw [overlap,C,D,←f,←f,fe,fe,←exp_add]; congr 2; simp [n3,i3,ax]; simp only [r0,r1] at E0 E1
    --> E0 : (g.a + h.a) * e0 + (g.b + h.b) * e1 = h.a * (h.y - g.y) + h.b * (h.z - g.z)
    --> E1 : (g.b + h.b) * e0 + (g.d + h.d) * e1 = h.b * (h.y - g.y) + h.d * (h.z - g.z)
    --> ⊢ -(g.d * e1 ^ 2) + (-(2 * g.b * (e0 * e1)) + -(g.a * e0 ^ 2)) + (-(h.d * (g.z + e1 - h.z) ^ 2) + (-(2 * h.b * ((g.y + e0 - h.y) * (g.z + e1 - h.z))) + -(h.a * (g.y + e0 - h.y) ^ 2))) = -((g.b * e0 + g.d * e1) * (h.z - g.z)) + -((g.a * e0 + g.b * e1) * (h.y - g.y))
    linear_combination (h.y-g.y-e0)*E0+(h.z-g.z-e1)*E1
  rw [←S,op,op,bI.lc2 (g.dtm o) (h.dtm O)]; simp only [mul_sum]
  --> ⊢ ∑ x ∈ range (nt o), ∑ i ∈ range (nt O), tc o x g.a g.d * (tc O i h.a h.d * ip (g.tm o x) (h.tm O i)) = ∑ x ∈ range (nt o), ∑ i ∈ range (nt O), overlap g.M h.M g.s h.s * (tc o x g.a g.d * (tc O i h.a h.d * A3 (tid o x) (tid O i) x0 x1 x2 (g.y + e0) (g.z + e1) (tu o x g.a g.b) (tw o x g.b g.d) (tP o x g.a g.b g.d g.y g.z) (tu O i h.a h.b) (tw O i h.b h.d) (tP O i h.a h.b h.d h.y h.z)))
  refine sum_congr rfl fun t _ => sum_congr rfl fun r _ => ?_
  --> t : ℕ;  x✝¹ : t ∈ range (nt o);  r : ℕ;  x✝ : r ∈ range (nt O)
  --> ⊢ tc o t g.a g.d * (tc O r h.a h.d * ip (g.tm o t) (h.tm O r)) = overlap g.M h.M g.s h.s * (tc o t g.a g.d * (tc O r h.a h.d * A3 (tid o t) (tid O r) x0 x1 x2 (g.y + e0) (g.z + e1) (tu o t g.a g.b) (tw o t g.b g.d) (tP o t g.a g.b g.d g.y g.z) (tu O r h.a h.b) (tw O r h.b h.d) (tP O r h.a h.b h.d h.y h.z)))
  simp only [ip,tm,Pi.mul_apply,f,show ∀ j s (A : Matrix (Fin 2) (Fin 2) ℝ) m x (c d:ℝ),rad j s*gauss A m x*(c*d)=rad j s*c*(gauss A m x*d) from fun _ _ _ _ _ _ _ => by ring]
  --> ⊢ tc o t g.a g.d * (tc O r h.a h.d * ∫ (x : Config 2), rad (tid o t) (‖combo ![tu o t g.a g.b, tw o t g.b g.d] x - ax (tP o t g.a g.b g.d g.y g.z)‖ ^ 2) * rad (tid O r) (‖combo ![tu O r h.a h.b, tw O r h.b h.d] x - ax (tP O r h.a h.b h.d h.y h.z)‖ ^ 2) * (gauss g.M g.s x * gauss h.M h.s x)) = …
  rw [integral_mul_gauss_mul g.pd h.pd,av2 P.inv,I,C]; simp only [mul_left_comm _ (overlap _ _ _ _),A3]
  congr 3; congr 1 <;> simp [cov,combo,n3,i3,ax] <;> ring
end GP
def WV : F1 := rp 4 0
@[fun_prop] theorem pW : Pot WV := prp _ _
theorem WS (x y) : WV (x-y)=WV (y-x) := by simp [WV,rp,norm_sub_rev]
def UU (j : ℕ) : F1 := rp j PN+rp 3 PL
@[fun_prop] theorem pUU (j) : Pot (UU j) := ⟨(prp _ _).t.add (prp _ _).t,(prp _ _).d.add (prp _ _).d⟩
theorem axN : ax zN=PN := by unfold ax zN PN; /-> ⊢ !₂[0, 0, -(63 / 100)] = !₂[0, 0, -0.63] -/ norm_num
theorem axL : ax zL=PL := by unfold ax zL PL; /-> ⊢ !₂[0, 0, 147 / 100] = !₂[0, 0, 1.47] -/ norm_num
theorem ax0 : ax 0=0 := by ext i; fin_cases i <;> rfl
theorem kapE : kapa=kap := by norm_num [kapa,kap]
namespace GP
variable (g : GP) {o : ℕ}
theorem op0 : g.op 0=g.f := by ext; /-> x✝ : Config 2  ⊢ g.op 0 x✝ = g.f x✝ -/ simp [op,lca,nt,tc,tm,tid,rad]
theorem op1 : g.op 1=Vp WV 0 1*g.f := by ext; /-> x✝ : Config 2  ⊢ g.op 1 x✝ = (Vp WV 0 1 * g.f) x✝ -/ simp [op,lca,nt,tc,tm,tid,tu,tw,tP,combo,ax0,Vp,WV,rp,sub_eq_add_neg]
theorem op2 (h : o=2 ∨ o=3) : g.op o=at1 1 (rp (o+3) PN)*g.f := by ext; /-> x✝ : Config 2  ⊢ g.op o x✝ = (at1 1 (rp (o + 3) PN) * g.f) x✝ -/ rcases h with rfl|rfl <;> simp [op,lca,nt,tc,tm,tid,tu,tw,tP,combo,axN,at1,rp]
theorem swf : sw 0 1 g.f=g.fl.f := by ext x; rw [sw2,fe,fe,real_inner_comm]; congr 2; simp [fl]; /-> x : Config 2  ⊢ g.a * ‖x 1 - ax g.y‖ ^ 2 + 2 * g.b * inner ℝ (x 0 - ax g.z) (x 1 - ax g.y) + g.d * ‖x 0 - ax g.z‖ ^ 2 = g.d * ‖x 0 - ax g.z‖ ^ 2 + 2 * g.b * inner ℝ (x 0 - ax g.z) (x 1 - ax g.y) + g.a * ‖x 1 - ax g.y‖ ^ 2 -/ ring
def kk (U : F1) (i : Fin 2) : Fn 2 := fun x => -kap/2*lapOf i g.f x+U (x i)*g.f x
theorem op4 (h : 4 ≤ o) : g.op o=k0 o•g.kk (UU (kU o)) 0+k1 o•g.kk (UU (kU o)) 1+kl o•g.f := by
  ext x; have r0 s : rad 0 s=s := rfl; have r1 s : rad 1 s=1 := rfl
  --> x : Config 2  ⊢ g.op o x = (k0 o • g.kk (UU (kU o)) 0 + k1 o • g.kk (UU (kU o)) 1 + kl o • g.f) x
  simp [op,lca,nt,tc,tm,tid,tu,tw,tP,combo,axN,axL,UU,rp,h.not_gt,sum_range_succ,kk,f,lapOf_gauss g.pd,r0,r1,kapE]
  simp [n3,M,s,ax]; ring
theorem swo (h : o<2 ∨ 4 ≤ o ∧ o≠5) : sw 0 1 (g.op o)=g.fl.op o := by
  rcases h with h|h
  --> h : o < 2
  · interval_cases o
    --> h : 0 < 2  ⊢ sw 0 1 (g.op 0) = g.fl.op 0
    · rw [op0,op0,swf]
    --> h : 1 < 2  ⊢ sw 0 1 (g.op 1) = g.fl.op 1
    · rw [op1,op1,←swf]; /-> ⊢ sw 0 1 (Vp WV 0 1 * g.f) = Vp WV 0 1 * sw 0 1 g.f -/ exact funext fun x => congrArg (·*_) (WS _ _)
  --> h : 4 ≤ o ∧ o ≠ 5
  ext x; have e := congrFun g.swf x; rw [sw2] at e ⊢
  --> x : Config 2;  e : g.f ![x 1, x 0] = g.fl.f x  ⊢ g.op o ![x 1, x 0] = g.fl.op o x
  simp [op,lca,nt,tc,tm,tid,tu,tw,tP,combo,h.1.not_gt,sum_range_succ,e,k1,h.2]
  simp [fl,add_comm (_•x 1),add_comm (_*g.z),show ∀ s,rad 1 s=1 from fun _ => rfl]; ring
theorem act (h : 4 ≤ o) : Act (UU (kU o)) (k0 o) (k1 o) (kl o) g.f (g.op o) := by
  intro G d
  --> G : Config 2 → ℝ;  d : Dif G
  --> ⊢ k0 o * hf (UU (kU o)) 0 g.f G + k1 o * hf (UU (kU o)) 1 g.f G + kl o * ip g.f G = ip (g.op o) G
  have T i k : Trial (QM.pd (unitOf i k) g.f) := by rw [f,pd_gauss g.pd]; /-> ⊢ Trial fun x => -2 * ((combo (g.M i) x).ofLp k - (combo (g.M i) g.s).ofLp k) * gauss g.M g.s x -/ exact g.dif.t.tempered_mul (by unfold combo; /-> ⊢ Tempered fun x => -2 * ((∑ i_1, g.M i i_1 • x i_1).ofLp k - (∑ i_1, g.M i i_1 • g.s i_1).ofLp k) -/ fun_prop)
  have K {U} (u : Pot U) i : Rapid (g.kk U i) ∧ hf U i g.f G=ip (g.kk U i) G := by
    let L k := QM.pd (unitOf i k) (QM.pd (unitOf i k) g.f)
    have r k : Rapid (L k) := Rapid.pd (T i k) _
    have b k : ip (QM.pd (unitOf i k) g.f) (QM.pd (unitOf i k) G)= -ip (L k) G := by_parts (T i k).tempered d.t _
    have r1 := rA (r 0) (r 1); have r2 := rS (-kap/2) (rA r1 (r 2)); have r3 := (g.dif.pot (u.at1 i)).r
    --> r1 : Rapid (L 0 + L 1);  r2 : Rapid ((-kap / 2) • (L 0 + L 1 + L 2));  r3 : Rapid (at1 i U * g.f)
    rw [show g.kk U i=(-kap/2)•(L 0+L 1+L 2)+at1 i U*g.f by ext; simp only [kk,lapOf,Fin.sum_univ_three]; /-> x✝ : Config 2  ⊢ -kap / 2 * (QM.pd (unitOf i 0) (QM.pd (unitOf i 0) g.f) x✝ + QM.pd (unitOf i 1) (QM.pd (unitOf i 1) g.f) x✝ + QM.pd (unitOf i 2) (QM.pd (unitOf i 2) g.f) x✝) + U (x✝ i) * g.f x✝ = ((-kap / 2) • (L 0 + L 1 + L 2) + at1 i U * g.f) x✝ -/ rfl]
    --> ⊢ Rapid ((-kap / 2) • (L 0 + L 1 + L 2) + at1 i U * g.f) ∧ hf U i g.f G = ip ((-kap / 2) • (L 0 + L 1 + L 2) + at1 i U * g.f) G
    refine ⟨rA r2 r3,?_⟩
    --> ⊢ hf U i g.f G = ip ((-kap / 2) • (L 0 + L 1 + L 2) + at1 i U * g.f) G
    rw [ipAr r2 r3 d.r,ipS,ipAr r1 (r 2) d.r,ipAr (r 0) (r 1) d.r,hf,Fin.sum_univ_three,b,b,b]; /-> ⊢ kap / 2 * (-ip (L 0) G + -ip (L 1) G + -ip (L 2) G) + ip (at1 i U * g.f) G = -kap / 2 * (ip (L 0) G + ip (L 1) G + ip (L 2) G) + ip (at1 i U * g.f) G -/ ring
  have a := K (pUU (kU o)) 0; have b := K (pUU (kU o)) 1
  --> a : Rapid (g.kk (UU (kU o)) 0) ∧ hf (UU (kU o)) 0 g.f G = ip (g.kk (UU (kU o)) 0) G
  --> b : Rapid (g.kk (UU (kU o)) 1) ∧ hf (UU (kU o)) 1 g.f G = ip (g.kk (UU (kU o)) 1) G
  rw [g.op4 h,ipAr (rA (rS _ a.1) (rS _ b.1)) (rS _ g.dif.r) d.r,ipAr (rS _ a.1) (rS _ b.1) d.r,ipS,ipS,ipS,a.2,b.2]
end GP
def Pt (p : ℕ) : Space := !₂[pt p 0,pt p 1,pt p 2]
theorem Pt0 : Pt 0=PN := by simp [Pt,pt,←axN,ax]
theorem Pt4 : Pt 4=PL := by simp [Pt,pt,←axL,ax]
theorem pt5 (i k) : pt (i+5) k=dpr i k := by simp [pt]
theorem ex0 (i) : 0<ex i := by unfold ex; /-> ⊢ 0 < |dpr i 3| + 1 / 10000000000000000000000000000000000000000 -/ positivity
def pr (i : ℕ) : F1 := fun x => exp (-ex i*‖x-Pt (i+5)‖^2)
theorem cpr (i) : ContDiff ℝ 2 (pr i) := (contDiff_const.mul ((contDiff_id.sub contDiff_const).norm_sq ℝ)).exp
@[fun_prop] theorem dp (i) : Dif (pr i) := ⟨.gaussian (Proper.id.sub_const _) (ex0 i),(cpr i).differentiable (by simp)⟩
theorem ione (i j r p s q) : ip (rp r (Pt p)*pr i) (rp s (Pt q)*pr j)=one i j r p s q := by
  unfold one; extract_lets v m dt
  --> v : ℝ;  m : ℕ → ℝ;  dt : ℕ → ℕ → ℝ
  --> ⊢ … = rexp (-(ex i * ex j * v) * ∑ k ∈ range 3, (dpr i k - dpr j k) * (dpr i k - dpr j k)) * √(π * v) ^ 3 * A2 r s v v v (dt p p) (dt p q) (dt q q)
  have a := ex0 i; have b := ex0 j; have v0 : 0<v := by positivity
  --> a : 0 < ex i;  b : 0 < ex j
  have K : (Matrix.diagonal fun _ : Fin 1 => v).PosDef := .diagonal fun _ => v0
  --> K : (Matrix.diagonal fun x => v).PosDef
  let M : Space := !₂[m 0,m 1,m 2]
  have A := av2 K r s (fun _ => M) 1 (Pt p) 1 (Pt q)
  --> A : (avg (Matrix.diagonal fun x => v) (fun x => M) fun x => rad r (‖combo 1 x - Pt p‖ ^ 2) * rad s (‖combo 1 x - Pt q‖ ^ 2)) = A2 r s (cov (Matrix.diagonal fun x => v) 1 1) (cov (Matrix.diagonal fun x => v) 1 1) (cov (Matrix.diagonal fun x => v) 1 1) (‖(combo 1 fun x => M) - Pt p‖ ^ 2) (inner ℝ ((combo 1 fun x => M) - Pt p) ((combo 1 fun x => M) - Pt q)) (‖(combo 1 fun x => M) - Pt q‖ ^ 2)
  rw [avg_comp_combo K one_ne_zero _ (fun y => rp r (Pt p) y*rp s (Pt q) y) |> fun h => (show avg _ _ (fun x => rad r (‖combo 1 x-Pt p‖^2)*rad s (‖combo 1 x-Pt q‖^2))=_ from h)] at A
  --> A : (∫ (y : Space), rp r (Pt p) y * rp s (Pt q) y * rexp (-…⁻¹ * ‖y - combo 1 fun x => M‖ ^ 2)) / √(π * cov (Matrix.diagonal fun x => v) 1 1) ^ 3 = A2 r s … … (cov (Matrix.diagonal fun x => v) 1 1) (‖(combo 1 fun x => M) - Pt p‖ ^ 2) … (‖(combo 1 fun x => M) - Pt q‖ ^ 2)
  have c1 : cov (Matrix.diagonal fun _ : Fin 1 => v) 1 1=v := by simp [cov]
  --> c1 : cov (Matrix.diagonal fun x => v) 1 1 = v
  have c2 : combo 1 (fun _ : Fin 1 => M)=M := by simp [combo]
  --> c2 : (combo 1 fun x => M) = M
  have D p q : dt p q=inner ℝ (M-Pt p) (M-Pt q) := by simp [dt,i3,M,Pt,sum_range_succ]
  rw [c1,c2] at A
  --> A : (∫ (y : Space), rp r (Pt p) y * rp s (Pt q) y * rexp (-v⁻¹ * ‖y - M‖ ^ 2)) / √(π * v) ^ 3 = A2 r s v v v (‖M - Pt p‖ ^ 2) (inner ℝ (M - Pt p) (M - Pt q)) (‖M - Pt q‖ ^ 2)
  simp only [D,real_inner_self_eq_norm_sq]
  --> ⊢ … = … * A2 r s v v v (‖M - Pt p‖ ^ 2) (inner ℝ (M - Pt p) (M - Pt q)) (‖M - Pt q‖ ^ 2)
  rw [←A,mul_assoc,mul_div_cancel₀ _ (by positivity),←integral_const_mul,ip]; congr 1; ext x
  --> x : Space
  --> ⊢ (rp r (Pt p) * pr i) x * (rp s (Pt q) * pr j) x = … * (rp r (Pt p) x * rp s (Pt q) x * rexp (-v⁻¹ * ‖x - M‖ ^ 2))
  simp only [Pi.mul_apply,pr]; rw [mul_mul_mul_comm,mul_left_comm (exp _),←exp_add,←exp_add]; congr 2
  --> ⊢ -ex i * ‖x - Pt (i + 5)‖ ^ 2 + -ex j * ‖x - Pt (j + 5)‖ ^ 2 = -(ex i * ex j * v) * … + -v⁻¹ * ‖x - M‖ ^ 2
  simp [n3,M,Pt,pt5,m,v,sum_range_succ]; field_simp; ring
def e0 (o i : ℕ) : F1 := lc (ont o) (fun t => ocf o t i) fun t => rp (oid o t) (Pt (opt o t i))*pr i
theorem de0 (o i) : Dif (e0 o i) := dlc fun _ => (dp i).pot (prp _ _)
theorem iG0 (o i O j) : ip (e0 o i) (e0 O j)=G0 o i O j := by
  have k o i O j (h : j ≤ i) : ip (e0 o i) (e0 O j)=Gt i j o O := by
    rw [e0,e0,bI.lc2 (fun _ => (dp i).pot (prp _ _)) (fun _ => (dp j).pot (prp _ _)),Gt,if_pos h]; /-> ⊢ ∑ i_1 ∈ range (ont o), ocf o i_1 i * ∑ j_1 ∈ range (ont O), ocf O j_1 j * ip (rp (oid o i_1) (Pt (opt o i_1 i)) * pr i) (rp (oid O j_1) (Pt (opt O j_1 j)) * pr j) = ∑ t ∈ range (ont o), ocf o t i * ∑ s ∈ range (ont O), ocf O s j * one i j (oid o t) (opt o t i) (oid O s) (opt O s j) -/ simp only [ione]
  unfold G0; split_ifs with h; exact k _ _ _ _ h; /-> h : ¬j ≤ i  ⊢ ip (e0 o i) (e0 O j) = Gt j i O o -/ rw [ipc,k _ _ _ _ (by omega)]
theorem e00 : e0 0=pr := by ext; /-> x✝¹ : ℕ;  x✝ : Space  ⊢ e0 0 x✝¹ x✝ = pr x✝¹ x✝ -/ simp [e0,lca,ont,ocf,oid,rp,rad]
theorem e03 (i) : e0 3 i=rp 9 PN*pr i := by ext; /-> x✝ : Space  ⊢ e0 3 i x✝ = (rp 9 PN * pr i) x✝ -/ simp [e0,lca,ont,ocf,oid,opt,Pt0]
def va (o : ℕ) : F1 := (1/sh o)•rp (o+1) (Pt (if o=2 then 4 else 0))
theorem pva (o) : Pot (va o) := ⟨(Tempered.const _).mul (prp _ _).t,(prp _ _).d.const_mul _⟩
theorem e12 {o} (h : o=1 ∨ o=2) (i) {f} (t : Trial f) : form₁ (va o) (pr i) f=ip (e0 o i) f := by
  refine green₁ [] (pva o).s.weight (dp i).t t (de0 o i).t.weight (fun _ _ => (cpr i).contDiffAt) fun x _ => ?_
  --> x : Space;  x✝ : x ∉ []  ⊢ -lap (pr i) x / 2 + va o x * pr i x = e0 o i x
  have e k : pd (unit k) (pr i)=fun x => -2*ex i*(x k-Pt (i+5) k)*pr i x := by
    ext x; unfold pr; simp only [n3,PiLp.sub_apply]; simp (disch := fun_prop) only [pd_exp,pd_const_mul,pd_add,pd_pow,pd_sub,pd_const,pd_coord]; /-> x✝ : x✝¹ ∉ []  ⊢ (long) -/ fin_cases k <;> simp <;> ring
  have d := (dp i).d
  --> d : Differentiable ℝ (pr i)
  simp only [lap,e]; simp (disch := fun_prop) only [pd_mul,pd_const,pd_sub,pd_coord,e]
  --> ⊢ (-∑ x_1, (((0 * ex i + -2 * 0) * (x.ofLp x_1 - (Pt (i + 5)).ofLp x_1) + -2 * ex i * ((if True then 1 else 0) - 0)) * pr i x + -2 * ex i * (x.ofLp x_1 - (Pt (i + 5)).ofLp x_1) * (-2 * ex i * (x.ofLp x_1 - (Pt (i + 5)).ofLp x_1) * pr i x))) / 2 + va o x * pr i x = e0 o i x
  have n : o≠3 := by omega
  simp [e0,lca,ont,h,n,sum_range_succ,ocf,oid,opt,va,Fin.sum_univ_three,rp,show ∀ s,rad 1 s=1 from fun _ => rfl,show ∀ s,rad 0 s=s from fun _ => rfl,n3]; ring
end LN
end
end

-- Module B4
section
noncomputable section
namespace LN
open QM Function Finset
variable {f g c U W : F1} {lam mu p : ℝ} {u v G : Fn 2}
def Par (p:ℝ) (u : Fn 2) := p=0 ∨ (p^2=1 ∧ sw 0 1 u=p•u)
def Sy (p:ℝ) (u : Fn 2) : Fn 2 := u+p•sw 0 1 u
@[fun_prop] theorem Dif.sy (a : Dif u) : Dif (Sy p u) := a.add (a.sw.smul p)
theorem parS (h : p=0 ∨ p^2=1) : Par p (Sy p u) := h.imp id fun h => ⟨h,by rw [Sy,swA,swS,swsw,smul_add,smul_smul,←pow_two,h]; /-> ⊢ sw 0 1 u + p • u = p • u + 1 • sw 0 1 u -/ module⟩
theorem Par.add (a : Par p u) (b : Par p v) : Par p (u+v) := by
  rcases a with a|a; exact .inl a; /-> a : p ^ 2 = 1 ∧ sw 0 1 u = p • u -/ exact b.imp id fun b => ⟨a.1,by rw [swA,a.2,b.2,smul_add]⟩
theorem Par.smul (a : Par p u) (t:ℝ) : Par p (t•u) := a.imp id fun a => ⟨a.1,by rw [swS,a.2,smul_comm]⟩
theorem Par.sub (a : Par p u) (b : Par p v) : Par p (u-v) := by simpa [sub_eq_add_neg] using a.add (b.smul (-1))
theorem ipSy (h : Par p G) (a : Dif u) (b : Dif G) : ip (Sy p u) G = (1+p^2)*ip u G := by
  rw [Sy,ipA a fp b,ipS,ipsw]; rcases h with h|h; simp [h]; rw [h.2,ipS']; /-> h : p ^ 2 = 1 ∧ sw 0 1 G = p • G  ⊢ ip u G + p * (p * ip u G) = (1 + p ^ 2) * ip u G -/ ring
theorem swV (ws : ∀ x y,W (x-y)=W (y-x)) : sw 0 1 (Vp W 0 1*u) = Vp W 0 1*sw 0 1 u := funext fun x => congrArg (·*_) (ws _ _)
theorem Rsw : R 1 f g u = sw 0 1 (R 0 f g (sw 0 1 u)) := by rw [swR,swsw]; /-> ⊢ R 1 f g u = R ((Equiv.swap 0 1) 0) f g u -/ rfl
theorem ipss {N} {i j : Fin N} {F G} : ip (sw i j F) (sw i j G) = ip F G := ipP _ _ _
theorem hsw : hf U 1 u v = hf U 0 (sw 0 1 u) (sw 0 1 v) := (hfP (Equiv.swap 0 1) 1 u v).symm
def UL (c W Ut : F1) (p:ℝ) := ∀ G : Fn 2, Dif G → Par p G → ip (at1 1 Ut*R 0 c c G) G ≤ Vf W 0 1 G G
theorem ul {Ut ω : F1} (d : Dif c) (w : Pot W) (ut : Pot Ut) (w0 : ∀ x,0<W x) (ws : ∀ x y,W (x-y)=W (y-x)) (om : Continuous ω) (o0 : ∀ x,0<ω x)
    (h : ∀ y, Ut y ≤ 0 ∨ ∃ k : F1, Slow k ∧ (∀ x,1+p^2*ω x/ω y ≤ W (x-y)*k x) ∧ Ut y*ip (k*c) c ≤ 1+p^2) : UL c W Ut p := by
  intro G dG P
  --> G : Config 2 → ℝ;  dG : Dif G;  P : Par p G  ⊢ ip (at1 1 Ut * R 0 c c G) G ≤ Vf W 0 1 G G
  let θ : Fn 2 := fun x => (1+p^2*ω (x 0)/ω (x 1))⁻¹
  have t0 x y : 0 ≤ p^2*ω x/ω y := by have := o0 x; have := o0 y; /-> this✝ : 0 < ω x;  this : 0 < ω y -/ positivity
  have sθ : Slow θ := .of_bounded fp 1 fun x => by have := t0 (x 0) (x 1); rw [abs_of_nonneg (by positivity)]; /-> x : Config 2;  this : 0 ≤ p ^ 2 * ω (x 0) / ω (x 1)  ⊢ θ x ≤ 1 -/ exact inv_le_one_of_one_le₀ (by linarith)
  have rV := rM sθ (dG.pot (w.vp 0 1)).r
  --> rV : Rapid (θ * (Vp W 0 1 * G))
  have e : Vf W 0 1 G G = (1+p^2)*ip (θ*(Vp W 0 1*G)) G := by
    rcases P with P|P
    --> P : p = 0
    · simp [θ,P,Vf,ip]
    --> P : p ^ 2 = 1 ∧ sw 0 1 G = p • G
    have : θ*(Vp W 0 1*G)+p•sw 0 1 (θ*(Vp W 0 1*G)) = Vp W 0 1*G := by
      ext x; have k := congrFun P.2 x; have := o0 (x 0); have := o0 (x 1)
      --> x : Config 2;  k : sw 0 1 G x = (p • G) x;  this✝ : 0 < ω (x 0);  this : 0 < ω (x 1)
      --> ⊢ (θ * (Vp W 0 1 * G) + p • sw 0 1 (θ * (Vp W 0 1 * G))) x = (Vp W 0 1 * G) x
      simp only [Pi.add_apply,Pi.smul_apply,sw2,Pi.mul_apply] at k ⊢
      --> k : G ![x 1, x 0] = p • G x
      --> ⊢ θ x * (Vp W 0 1 x * G x) + p • (θ ![x 1, x 0] * (Vp W 0 1 ![x 1, x 0] * G ![x 1, x 0])) = Vp W 0 1 x * G x
      simp [k,θ,P.1,Vp,ws (x 1)]; field_simp; rw [P.1]; /-> ⊢ W (x 0 - x 1) * G x * (ω (x 1) * (ω (x 0) + ω (x 1)) + ω (x 0) * (ω (x 1) + ω (x 0)) * 1) = (ω (x 1) + ω (x 0)) * W (x 0 - x 1) * G x * (ω (x 0) + ω (x 1)) -/ ring
    rw [Vf]; nth_rw 1 [←this]
    --> ⊢ ip (θ * (Vp W 0 1 * G) + p • sw 0 1 (θ * (Vp W 0 1 * G))) G = (1 + p ^ 2) * ip (θ * (Vp W 0 1 * G)) G
    rw [ipAr rV (rS _ (rV.comp (.perm _))) dG.r (g:=p•sw 0 1 _),ipS,ipsw,P.2,ipS']; /-> ⊢ ip (θ * (Vp W 0 1 * G)) G + p * (p * ip (θ * (Vp W 0 1 * G)) G) = (1 + p ^ 2) * ip (θ * (Vp W 0 1 * G)) G -/ ring
  rw [e]
  --> ⊢ ip (at1 1 Ut * R 0 c c G) G ≤ (1 + p ^ 2) * ip (θ * (Vp W 0 1 * G)) G
  refine (lI 0 ((d.R d dG).pot (ut.at1 1)).r dG.r).le ((lI 0 rV dG.r).mul _) fun x => ?_
  --> x : Config 2
  --> ⊢ (ip (fun y => (at1 1 Ut * R 0 c c G) (update x 0 y)) fun y => G (update x 0 y)) ≤ (1 + p ^ 2) * ip (fun y => (θ * (Vp W 0 1 * G)) (update x 0 y)) fun y => G (update x 0 y)
  have r1 := rU rV x 0; have r2 := rU dG.r x 0
  --> r1 : Rapid fun y => (θ * (Vp W 0 1 * G)) (update x 0 y);  r2 : Rapid fun y => G (update x 0 y)
  set g := fun y => G (update x 0 y)
  --> ⊢ ip … g ≤ (1 + p ^ 2) * ip … g
  have e1 : (fun y => (at1 1 Ut*R 0 c c G : Fn 2) (update x 0 y)) = (Ut (x 1)*ip c g)•c := by ext; simp [at1,R,ip,g]; /-> x✝ : Space  ⊢ Ut (x 1) * (c x✝ * ∫ (y : Space), c y * G (update x 0 y)) = (Ut (x 1) * ∫ (y : Space), c y * G (update x 0 y)) * c x✝ -/ ring
  have e2 : (fun y => (θ*(Vp W 0 1*G) : Fn 2) (update x 0 y)) = (fun y => (1+p^2*ω y/ω (x 1))⁻¹*W (y-x 1))*g := by ext; simp [θ,Vp,g]; /-> x✝ : Space  ⊢ (1 + p ^ 2 * ω x✝ / ω (x 1))⁻¹ * (W (x✝ - x 1) * G (update x 0 x✝)) = (1 + p ^ 2 * ω x✝ / ω (x 1))⁻¹ * W (x✝ - x 1) * G (update x 0 x✝) -/ ring
  rw [e1,ipS]; rw [e2] at r1 ⊢
  --> r1 : Rapid ((fun y => (1 + p ^ 2 * ω y / ω (x 1))⁻¹ * W (y - x 1)) * g)
  --> ⊢ Ut (x 1) * ip c g * ip c g ≤ (1 + p ^ 2) * ip ((fun y => (1 + p ^ 2 * ω y / ω (x 1))⁻¹ * W (y - x 1)) * g) g
  set q : F1 := fun y => (1+p^2*ω y/ω (x 1))⁻¹*W (y-x 1)
  --> ⊢ Ut (x 1) * ip c g * ip c g ≤ (1 + p ^ 2) * ip (q * g) g
  have q0 y : 0<q y := by have := t0 y (x 1); have := w0 (y-x 1); /-> this✝ : 0 ≤ p ^ 2 * ω y / ω (x 1);  this : 0 < W (y - x 1) -/ positivity
  have z := ipw0 (fun y => (q0 y).le) g
  --> z : 0 ≤ ip (q * g) g
  by_cases u0 : Ut (x 1) ≤ 0
  --> u0 : Ut (x 1) ≤ 0
  · nlinarith [sq_nonneg (ip c g),sq_nonneg p]
  --> u0 : ¬Ut (x 1) ≤ 0
  obtain ⟨k,sk,k1,k2⟩ := (h (x 1)).resolve_left u0
  --> k : Space → ℝ;  sk : Slow k
  --> k1 : ∀ (x_1 : Space), 1 + p ^ 2 * ω x_1 / ω (x 1) ≤ W (x_1 - x 1) * k x_1
  --> k2 : Ut (x 1) * ip (k * c) c ≤ 1 + p ^ 2
  have kk (t:ℝ) : 2*t*ip c g ≤ ip (q*g) g+t^2*ip (k*c) c := by
    refine (Lf.mul (μ:=volume) ⟨ii d.r r2,rfl⟩ _).le (Lf.add ⟨ii r1 r2,rfl⟩ (Lf.mul ⟨ii (rM sk d.r) d.r,rfl⟩ _)) fun y => ?_
    --> y : Space  ⊢ 2 * t * (c y * g y) ≤ (q * g) y * g y + t ^ 2 * ((k * c) y * c y)
    have : 1 ≤ q y*k y := by have := t0 y (x 1); simp only [q]; rw [mul_assoc,le_inv_mul_iff₀ (by positivity)]; /-> this : 0 ≤ p ^ 2 * ω y / ω (x 1)  ⊢ (1 + p ^ 2 * ω y / ω (x 1)) * 1 ≤ W (y - x 1) * k y -/ simpa using k1 y
    refine le_of_mul_le_mul_left ?_ (q0 y); simp only [Pi.mul_apply]
    --> ⊢ q y * (2 * t * (c y * g y)) ≤ q y * (q y * g y * g y + t ^ 2 * (k y * c y * c y))
    linear_combination sq_nonneg (q y*g y-t*c y)+(t*c y)^2*this
  have m0 : 0<1+p^2 := by positivity
  generalize 1+p^2 = m at *
  --> m : ℝ;  h : ∀ (y : Space), Ut y ≤ 0 ∨ ∃ k, Slow k ∧ … ∧ Ut y * ip (k * c) c ≤ m
  --> e : Vf W 0 1 G G = m * ip (θ * (Vp W 0 1 * G)) G;  k2 : Ut (x 1) * ip (k * c) c ≤ m;  m0 : 0 < m
  --> ⊢ Ut (x 1) * ip c g * ip c g ≤ m * ip (q * g) g
  obtain ⟨r,hr⟩ : ∃ r,Ut (x 1)=m*r := ⟨Ut (x 1)/m,by field_simp⟩
  rw [hr] at u0 k2 ⊢
  --> k2 : m * r * ip (k * c) c ≤ m;  u0 : ¬m * r ≤ 0  ⊢ m * r * ip c g * ip c g ≤ m * ip (q * g) g
  have r0 : 0<r := by nlinarith
  linear_combination m*kk (r*ip c g)+r*ip c g^2*k2
theorem ex1 (d : Dif c) (n : ip c c=1) (a : Dif v) : ∃ y,Dif y ∧ R 0 c c v = tp c y := by
  obtain ⟨z,hz⟩ : ∃ z,c z≠0 := by by_contra! h; simp [ip,h] at n
  refine ⟨_,((d.R (i:=0) d a).up ![z,0] 1).smul (c z)⁻¹,?_⟩
  --> ⊢ R 0 c c v = tp c ((c z)⁻¹ • fun y => R 0 c c v (update ![z, 0] 1 y))
  ext; /-> x✝ : Config 2  ⊢ R 0 c c v x✝ = tp c ((c z)⁻¹ • fun y => R 0 c c v (update ![z, 0] 1 y)) x✝ -/ simp [tp,R,up0,up1,hz]
theorem nrt : nr (tp f g) = nr f*nr g := by rw [nr,iptp,Real.sqrt_mul (ip0 f)]; /-> ⊢ √(ip f f) * √(ip g g) = nr f * nr g -/ rfl
theorem nrsw : nr (sw 0 1 u) = nr u := by rw [nr,ipss,nr]
def Ap (c : F1) (u : Fn 2) (y : F1) (e:ℝ) := nr (R 0 c c u-tp c y) ≤ e
theorem Ap.nr {e} (h : Ap c u f e) (d : Dif c) (n : ip c c=1) (a : Dif u) (b : Dif f) : nr (R 0 c c u) ≤ LN.nr f+e := by
  have := nrA (f:=tp c f) (g:=R 0 c c u-tp c f) fp fp
  --> this : LN.nr (tp c f + (R 0 c c u - tp c f)) ≤ LN.nr (tp c f) + LN.nr (R 0 c c u - tp c f)
  rw [add_sub_cancel,nrt,show LN.nr c=1 by simp [LN.nr,n]] at this; unfold Ap at h; /-> h : LN.nr (R 0 c c u - tp c f) ≤ e;  this : LN.nr (R 0 c c u) ≤ 1 * LN.nr f + LN.nr (R 0 c c u - tp c f) -/ linarith
theorem cs2 {a b:ℝ} (x : Dif u) (y : Dif v) (h : nr u ≤ a) (k : nr v ≤ b) : |ip u v| ≤ a*b := (cs' x y).trans (mul_le_mul h k (nr0 _) ((nr0 _).trans h))
theorem Ap.ip {e e'} (h : Ap c u f e) (k : Ap c v g e') (d : Dif c) (n : ip c c=1) (a : Dif u) (b : Dif f) (a' : Dif v) (b' : Dif g) : |LN.ip (R 0 c c u) v-LN.ip f g| ≤ e*(LN.nr g+e')+LN.nr f*e' := by
  have x := cs2 fp fp h (k.nr d n a' b')
  --> x : |LN.ip (R 0 c c u - tp c f) (R 0 c c v)| ≤ e * (LN.nr g + e')
  have y := cs2 (u:=tp c f) (a:=LN.nr f) fp fp (by rw [nrt]; simp [LN.nr,n]) k
  --> y : |LN.ip (tp c f) (R 0 c c v - tp c g)| ≤ LN.nr f * e'
  ipx at x y; rw [iptp,n,one_mul] at y; rw [Ncc d n a a']
  --> x : |LN.ip (R 0 c c u) (R 0 c c v) - LN.ip (tp c f) (R 0 c c v)| ≤ e * (LN.nr g + e')
  --> y : |LN.ip (tp c f) (R 0 c c v) - LN.ip f g| ≤ LN.nr f * e'
  --> ⊢ |LN.ip (R 0 c c u) (R 0 c c v) - LN.ip f g| ≤ e * (LN.nr g + e') + LN.nr f * e'
  exact (abs_sub_le _ _ _).trans (add_le_add x y)
structure Cert (U c : F1) (p a b lam : ℝ) where
  (φ u k Z : Fn 2)
  dφ : Dif φ
  du : Dif u
  dk : Dif k
  dZ : Dif Z
  pφ : Par p φ
  act : Act U a b (-(a+b)*lam) u k
  hZ : ∃ y y',Dif y ∧ Dif y' ∧ Z = tp c y+tp y' c
def AA {a b} (W Ut : F1) (mu γ : ℝ) (x y : Cert U c p a b lam) := ip (Vp W 0 1*x.φ) y.φ-ip (R 0 c c (at1 1 Ut*x.φ)) y.φ+ip x.k y.u+mu*(a*ip (R 0 c c x.u) y.u+b*ip (R 0 c c (sw 0 1 x.u)) (sw 0 1 y.u))+ip (Vp W 0 1*x.φ+x.k+x.Z) (Vp W 0 1*y.φ+y.k+y.Z)/γ
theorem BF.two {B} (H : BF B) (h : 0 ≤ B (G+(-p)•u+(-lam)•v) (G+(-p)•u+(-lam)•v)) (a : Dif G) (b : Dif u) (d : Dif v) : 2*p*B u G+2*lam*B v G ≤ B G G+p^2*B u u+2*p*lam*B u v+lam^2*B v v := by
  rw [H.sq _ fp d,H.sq _ a b,H.a' a fp d,H.s' _ b d,H.c d b] at h; /-> h : 0 ≤ B G G + 2 * -p * B u G + (-p) ^ 2 * B u u + 2 * -lam * (B v G + -p * B u v) + (-lam) ^ 2 * B v v -/ linarith
theorem cv {a b γ z e1 e2 : ℝ} (X : Ctx U c lam mu) (w : Pot W) (ws : ∀ x y,W (x-y)=W (y-x)) (D : LD) (ul : UL c W D.U p) (hp : p=0 ∨ p^2=1) (x y : Cert U c p a b lam) (a0 : 0 ≤ a) (b0 : 0 ≤ b) (g0 : 0<γ)
    (h1 : Ap c ((1+p^2)•(Vp W 0 1*x.φ)-at1 1 D.U*x.φ) D.x e1) (h2 : Ap c ((1+p^2)•(Vp W 0 1*y.φ)-at1 1 D.U*y.φ) D.y e2)
    (hz : |AA W D.U mu γ x y| ≤ z) (ha : AA W D.U mu γ x x+z+e1 ≤ D.a) (hb : AA W D.U mu γ y y+z+e2 ≤ D.b) (he : D.e=e1+e2) : CV U c W D p a b (γ-(a+b)*lam) (0:Fin 2) 1 := by
  intro v s dv ds v0 v1 s0 s1 ps
  --> v s : Config 2 → ℝ;  dv : Dif v;  ds : Dif s;  v0 : R 0 c c v = v;  v1 : R 1 c c v = 0
  --> s0 : R 0 c c s = 0;  s1 : R 1 c c s = 0;  ps : p = 0 ∨ sw 0 1 s = p • s
  --> ⊢ D.L 1 v ≤ ip (Vp W 0 1 * (v + p • sw 0 1 v + s)) (v + p • sw 0 1 v + s) + a * hf U 0 s s + b * hf U 1 s s + (γ - (a + b) * lam) * ip s s
  have d := X.d; have n := X.n; have ut := D.u; have := D.dx; have := D.dy
  --> d : Dif c;  n : ip c c = 1;  ut : Pot D.U;  this✝ : Dif D.x;  this : Dif D.y
  have := x.dφ; have := y.dφ; have := x.du; have := y.du; have := x.dk; have := y.dk; have := x.dZ; have := y.dZ
  --> this✝⁶ : Dif x.φ;  this✝⁵ : Dif y.φ;  this✝⁴ : Dif x.u;  this✝³ : Dif y.u;  this✝² : Dif x.k
  --> this✝¹ : Dif y.k;  this✝ : Dif x.Z;  this : Dif y.Z
  change _ ≤ Vf W 0 1 (Sy p v+s) (Sy p v+s)+_+_+_
  --> ⊢ D.L 1 v ≤ Vf W 0 1 (Sy p v + s) (Sy p v + s) + a * hf U 0 s s + b * hf U 1 s s + (γ - (a + b) * lam) * ip s s
  have ps : Par p s := by unfold Par; /-> ⊢ p = 0 ∨ p ^ 2 = 1 ∧ sw 0 1 s = p • s -/ tauto
  have RU (F : Fn 2) : R 0 c c (at1 1 D.U*F) = at1 1 D.U*R 0 c c F := RW (by simp [at1])
  have bU : BF fun F G : Fn 2 => ip (R 0 c c (at1 1 D.U*F)) G := ⟨fun a b => by rw [adj d d fp b,ipm,RU,ipc],fun a b c => by rw [mul_add,RA d fp fp,ipA fp fp c],fun t => by rw [mul_smul_comm,RS,ipS]⟩
  have F0 : R 0 c c (Sy p v+s) = v := by
    rw [Sy,RA d fp fp,RA d fp fp,RS,v0,s0,show R 0 c c (sw 0 1 v) = sw 0 1 (R 1 c c v) by rw [swR]; rfl,v1]; ext; /-> x✝ : Config 2  ⊢ (v + p • sw 0 1 0 + 0) x✝ = v x✝ -/ simp [sw,pm]
  set t := ip (tp c D.x) v/D.a
  set r := ip (tp c D.y) v/D.b
  have I1 := ((bV w (0:Fin 2) 1).add (bU.mul (-1))).two (G:=Sy p v+s) (u:=x.φ) (v:=y.φ) (p:=t) (lam:=r) (by
    --> ⊢ 0 ≤ Vf W 0 1 (Sy p v + s + -t • x.φ + -r • y.φ) (Sy p v + s + -t • x.φ + -r • y.φ) + -1 * ip (R 0 c c (at1 1 D.U * (Sy p v + s + -t • x.φ + -r • y.φ))) (Sy p v + s + -t • x.φ + -r • y.φ)
    have := ul (Sy p v+s+(-t)•x.φ+(-r)•y.φ) fp ((((parS hp).add ps).add (x.pφ.smul _)).add (y.pφ.smul _)); rw [RU]; linarith) fp fp fp
  have I2 := (((X.b (0:Fin 2)).mul a).add ((X.b 1).mul b)).two (G:=s) (u:=x.u) (v:=y.u) (p:=t) (lam:=r) (add_nonneg (mul_nonneg a0 (X.pos _ fp)) (mul_nonneg b0 (X.pos _ fp))) fp fp fp
  --> I2 : 2 * t * (a * kp U c lam mu 0 x.u s + b * kp U c lam mu 1 x.u s) + 2 * r * (a * kp U c lam mu 0 y.u s + b * kp U c lam mu 1 y.u s) ≤ a * kp U c lam mu 0 s s + b * kp U c lam mu 1 s s + t ^ 2 * (a * kp U c lam mu 0 x.u x.u + b * kp U c lam mu 1 x.u x.u) + 2 * t * r * (a * kp U c lam mu 0 x.u y.u + b * kp U c lam mu 1 x.u y.u) + r ^ 2 * (a * kp U c lam mu 0 y.u y.u + b * kp U c lam mu 1 y.u y.u)
  have I3 := mul_le_mul_of_nonneg_left (bI.two (G:=(-γ)•s) (u:=Vp W 0 1*x.φ+x.k+x.Z) (v:=Vp W 0 1*y.φ+y.k+y.Z) (p:=t) (lam:=r) (ip0 _) fp fp fp) (inv_pos.2 g0).le
  --> I3 : γ⁻¹ * (2 * t * ip (Vp W 0 1 * x.φ + x.k + x.Z) (-γ • s) + 2 * r * ip (Vp W 0 1 * y.φ + y.k + y.Z) (-γ • s)) ≤ γ⁻¹ * (ip (-γ • s) (-γ • s) + t ^ 2 * ip (Vp W 0 1 * x.φ + x.k + x.Z) (Vp W 0 1 * x.φ + x.k + x.Z) + 2 * t * r * ip (Vp W 0 1 * x.φ + x.k + x.Z) (Vp W 0 1 * y.φ + y.k + y.Z) + r ^ 2 * ip (Vp W 0 1 * y.φ + y.k + y.Z) (Vp W 0 1 * y.φ + y.k + y.Z))
  have K (x : Cert U c p a b lam) {G} (dG : Dif G) : a*kp U c lam mu 0 x.u G+b*kp U c lam mu 1 x.u G = ip x.k G+mu*(a*ip (R 0 c c x.u) G+b*ip (R 0 c c (sw 0 1 x.u)) (sw 0 1 G)) := by
    rw [←x.act G dG,kp,kp,Rsw,ipsw]; /-> ⊢ a * (hf U 0 x.u G + -lam * ip x.u G + mu * ip (R 0 c c x.u) G) + b * (hf U 1 x.u G + -lam * ip x.u G + mu * …) = a * hf U 0 x.u G + b * hf U 1 x.u G + -(a + b) * lam * ip x.u G + mu * (a * ip (R 0 c c x.u) G + b * ip (R 0 c c (sw 0 1 x.u)) (sw 0 1 G)) -/ ring
  have lin (x : Cert U c p a b lam) {ξ e A:_} (dξ : Dif ξ) (h : Ap c ((1+p^2)•(Vp W 0 1*x.φ)-at1 1 D.U*x.φ) ξ e) (t:ℝ) (ht : t=ip (tp c ξ) v/A) : A⁻¹*ip (R 1 ξ ξ v) v+A*t^2-e*(t^2+ip v v) ≤ 2*t*(Vf W 0 1 x.φ (Sy p v+s)-ip (R 0 c c (at1 1 D.U*x.φ)) (Sy p v+s)+(a*kp U c lam mu 0 x.u s+b*kp U c lam mu 1 x.u s)+γ⁻¹*ip (Vp W 0 1*x.φ+x.k+x.Z) ((-γ)•s)) := by
    have := x.dφ; have := x.du; have := x.dk; have := x.dZ
    --> this : Dif x.Z
    have z : ip x.Z s=0 := by
      obtain ⟨y,y',a,b,e⟩ := x.hZ
      --> x✝ y✝ : Cert U c p a✝ b✝ lam;  a0 : 0 ≤ a✝;  b0 : 0 ≤ b✝
      --> h2 : Ap c ((1 + p ^ 2) • (Vp W 0 1 * y✝.φ) - at1 1 D.U * y✝.φ) D.y e2;  hz : |AA W D.U mu γ x✝ y✝| ≤ z
      --> hb : AA W D.U mu γ y✝ y✝ + z + e2 ≤ D.b;  this✝⁹ : Dif y✝.φ;  this✝⁷ : Dif y✝.u;  this✝⁵ : Dif y✝.k
      --> this✝³ : Dif y✝.Z
      --> I1 : … + 2 * r * (Vf W 0 1 y✝.φ (Sy p v + s) + -1 * ip (R 0 c c (at1 1 D.U * y✝.φ)) (Sy p v + s)) ≤ … + 2 * t✝ * r * (Vf W 0 1 x✝.φ y✝.φ + -1 * ip (R 0 c c (at1 1 D.U * x✝.φ)) y✝.φ) + r ^ 2 * (Vf W 0 1 y✝.φ y✝.φ + -1 * ip (R 0 c c (at1 1 D.U * y✝.φ)) y✝.φ)
      --> I3 : γ⁻¹ * (… + 2 * r * ip (Vp W 0 1 * y✝.φ + y✝.k + y✝.Z) (-γ • s)) ≤ γ⁻¹ * (… + 2 * t✝ * r * ip (Vp W 0 1 * x✝.φ + x✝.k + x✝.Z) (Vp W 0 1 * y✝.φ + y✝.k + y✝.Z) + r ^ 2 * ip (Vp W 0 1 * y✝.φ + y✝.k + y✝.Z) (Vp W 0 1 * y✝.φ + y✝.k + y✝.Z))
      --> K : ∀ (x : Cert U c p a✝ b✝ lam) {G : Config 2 → ℝ}, Dif G → a✝ * kp U c lam mu 0 x.u G + b✝ * kp U c lam mu 1 x.u G = ip x.k G + mu * (a✝ * ip (R 0 c c x.u) G + b✝ * …)
      --> x : Cert U c p a✝ b✝ lam;  h : Ap c ((1 + p ^ 2) • (Vp W 0 1 * x.φ) - at1 1 D.U * x.φ) ξ e✝
      --> y y' : Space → ℝ;  a : Dif y;  b : Dif y';  e : x.Z = tp c y + tp y' c
      rw [e,ipA fp fp ds,ipz2 d fp ds (by rw [R0tp,n,one_smul]) s0,ipz2 d fp ds (by rw [R1tp,n,one_smul]) s1]; simp
    have q : ip (R 1 ξ ξ v) v = ip (tp c ξ) v^2 := by obtain ⟨y,_,e⟩ := ex1 d n dv; rw [←v0,e,R1tp,ipS,iptp,n]; ring
    have k := abs_le.1 (cs2 fp (dv.smul t) h le_rfl)
    --> k : -(e * nr (t • v)) ≤ ip (R 0 c c ((1 + p ^ 2) • (Vp W 0 1 * x.φ) - at1 1 D.U * x.φ) - tp c ξ) (t • v) ∧ ip (R 0 c c ((1 + p ^ 2) • (Vp W 0 1 * x.φ) - at1 1 D.U * x.φ) - tp c ξ) (t • v) ≤ e * nr (t • v)
    rw [nrS,ipS',ipB fp fp dv,adj d d fp dv,v0,ipB fp fp dv,ipS] at k
    --> k : -(e * (|t| * nr v)) ≤ t * ((1 + p ^ 2) * ip (Vp W 0 1 * x.φ) v - ip (at1 1 D.U * x.φ) v - ip (tp c ξ) v) ∧ t * ((1 + p ^ 2) * ip (Vp W 0 1 * x.φ) v - ip (at1 1 D.U * x.φ) v - ip (tp c ξ) v) ≤ e * (|t| * nr v)
    have pχ : Par p (Vp W 0 1*x.φ) := x.pφ.imp id fun h => ⟨h.1,by rw [swV ws,h.2,mul_smul_comm]⟩
    rw [q,adj d d fp fp,F0,kpq X fp ds s0,kpq X fp ds s1,Vf,ipA' fp ds fp,ipc _ (Sy p v),ipSy pχ dv fp,ipc v (_*_),ipS',ipA fp fp ds,ipA fp fp ds,z,←x.act s ds,neg_mul γ,mul_neg,inv_mul_cancel_left₀ g0.ne',nr2 v]
    --> ⊢ A⁻¹ * ip (tp c ξ) v ^ 2 + A * t ^ 2 - e * (t ^ 2 + nr v ^ 2) ≤ 2 * t * ((1 + p ^ 2) * ip (Vp W 0 1 * x.φ) v + ip (Vp W 0 1 * x.φ) s - ip (at1 1 D.U * x.φ) v + (a * (hf U 0 x.u s - lam * ip x.u s) + b * (hf U 1 x.u s - lam * ip x.u s)) + -(ip (Vp W 0 1 * x.φ) s + (a * hf U 0 x.u s + b * hf U 1 x.u s + -(a + b) * lam * ip x.u s) + 0))
    have e0 := (nr0 _).trans h
    --> e0 : 0 ≤ e
    have : A⁻¹*ip (tp c ξ) v^2+A*t^2 = 2*t*ip (tp c ξ) v := by rw [ht]; by_cases h : A=0; simp [h]; field_simp; /-> h : ¬A = 0  ⊢ ip (tp c ξ) v ^ 2 * (1 + 1) = ip (tp c ξ) v ^ 2 * 2 -/ ring
    linear_combination this+2*k.1+e*sq_nonneg (|t|-nr v)+e*sq_abs t
  have L1 := lin x D.dx h1 t rfl
  --> L1 : D.a⁻¹ * ip (R 1 D.x D.x v) v + D.a * t ^ 2 - e1 * (t ^ 2 + ip v v) ≤ 2 * t * (Vf W 0 1 x.φ (Sy p v + s) - ip (R 0 c c (at1 1 D.U * x.φ)) (Sy p v + s) + (a * kp U c lam mu 0 x.u s + b * kp U c lam mu 1 x.u s) + γ⁻¹ * ip (Vp W 0 1 * x.φ + x.k + x.Z) (-γ • s))
  have L2 := lin y D.dy h2 r rfl
  --> L2 : D.b⁻¹ * ip (R 1 D.y D.y v) v + D.b * r ^ 2 - e2 * (r ^ 2 + ip v v) ≤ 2 * r * (Vf W 0 1 y.φ (Sy p v + s) - ip (R 0 c c (at1 1 D.U * y.φ)) (Sy p v + s) + (a * kp U c lam mu 0 y.u s + b * kp U c lam mu 1 y.u s) + γ⁻¹ * ip (Vp W 0 1 * y.φ + y.k + y.Z) (-γ • s))
  rw [K x x.du,K x y.du,K y y.du,kpq X ds ds s0,kpq X ds ds s1] at I2
  --> I2 : … ≤ a * (hf U 0 s s - lam * ip s s) + b * (hf U 1 s s - lam * ip s s) + t ^ 2 * (ip x.k x.u + mu * (a * ip (R 0 c c x.u) x.u + b * ip (R 0 c c (sw 0 1 x.u)) (sw 0 1 x.u))) + 2 * t * r * (ip x.k y.u + mu * (a * ip (R 0 c c x.u) y.u + b * ip (R 0 c c (sw 0 1 x.u)) (sw 0 1 y.u))) + r ^ 2 * (ip y.k y.u + mu * (a * ip (R 0 c c y.u) y.u + b * ip (R 0 c c (sw 0 1 y.u)) (sw 0 1 y.u)))
  rw [show ip (R 0 c c (at1 1 D.U*(Sy p v+s))) (Sy p v+s) = ip (at1 1 D.U*v) v by rw [Ncc d n fp fp,RU,F0]] at I1
  have gg : γ⁻¹*ip ((-γ)•s) ((-γ)•s) = γ*ip s s := by rw [ipS,ipS']; /-> ⊢ γ⁻¹ * (-γ * (-γ * ip s s)) = γ * ip s s -/ field_simp
  have hz := abs_le.1 hz
  --> hz : -z ≤ AA W D.U mu γ x y ∧ AA W D.U mu γ x y ≤ z
  clear_value t r
  rw [LD.L,he]; unfold AA Vf at *
  --> hz✝ : |ip (Vp W 0 1 * x.φ) y.φ - ip (R 0 c c (at1 1 D.U * x.φ)) y.φ + ip x.k y.u + mu * (a * ip (R 0 c c x.u) y.u + b * ip (R 0 c c (sw 0 1 x.u)) (sw 0 1 y.u)) + ip (Vp W 0 1 * x.φ + x.k + x.Z) (Vp W 0 1 * y.φ + y.k + y.Z) / γ| ≤ z
  --> ha : ip (Vp W 0 1 * x.φ) x.φ - ip (R 0 c c (at1 1 D.U * x.φ)) x.φ + ip x.k x.u + mu * (a * ip (R 0 c c x.u) x.u + b * ip (R 0 c c (sw 0 1 x.u)) (sw 0 1 x.u)) + ip (Vp W 0 1 * x.φ + x.k + x.Z) (Vp W 0 1 * x.φ + x.k + x.Z) / γ + z + e1 ≤ D.a
  --> hb : ip (Vp W 0 1 * y.φ) y.φ - ip (R 0 c c (at1 1 D.U * y.φ)) y.φ + ip y.k y.u + mu * (a * ip (R 0 c c y.u) y.u + b * ip (R 0 c c (sw 0 1 y.u)) (sw 0 1 y.u)) + ip (Vp W 0 1 * y.φ + y.k + y.Z) (Vp W 0 1 * y.φ + y.k + y.Z) / γ + z + e2 ≤ D.b
  --> lin : ∀ (x : Cert U c p a b lam) {ξ : Space → ℝ} {e A : ℝ}, Dif ξ → … → ∀ (t : ℝ), t = ip (tp c ξ) v / A → … ≤ 2 * t * (ip (Vp W 0 1 * x.φ) (Sy p v + s) - … + … + …)
  --> L1 : … ≤ 2 * t * (ip (Vp W 0 1 * x.φ) (Sy p v + s) - … + … + …)
  --> L2 : … ≤ 2 * r * (ip (Vp W 0 1 * y.φ) (Sy p v + s) - … + … + …)
  --> ⊢ ip (at1 1 D.U * v) v + D.a⁻¹ * ip (R 1 D.x D.x v) v + D.b⁻¹ * ip (R 1 D.y D.y v) v + -(e1 + e2) * ip v v ≤ ip (Vp W 0 1 * (Sy p v + s)) (Sy p v + s) + a * hf U 0 s s + b * hf U 1 s s + (γ - (a + b) * lam) * ip s s
  linear_combination I1+I2+I3+L1+L2+gg+t^2*ha+r^2*hb+(t-r)^2/2*hz.1+(t+r)^2/2*hz.2
theorem pp2 {P Q : Fn 2} (a : Dif P) (b : Dif Q) (d : Dif v) (h : ip P P=ip P v) (k : ip Q Q=ip Q v) : ip P v+ip Q v ≤ ip v v+2*ip P Q := by
  have := ip0 (v-P-Q); ipx at this; /-> this : 0 ≤ ip v v - ip P v - ip Q v - (ip v P - ip P P - ip Q P) - (ip v Q - ip P Q - ip Q Q) -/ linarith [ipc P v,ipc Q v,ipc P Q]
theorem gap {b d : F1} {α β : ℝ} (pu : Pot U) (dc : Dif c) (db : Dif b) (dd : Dif d) (bb : ip b b=1) (bd : ip b d=0) (d1 : ip d d=1) (b0 : 0 ≤ β) (ab : 2*β ≤ α)
    (h : ∀ g, Dif g → lam*ip g g ≤ h1 U g g+mu*ip c g^2+α*ip b g^2+β*ip d g^2) (dv : Dif v) (hp : p^2=1) (P : sw 0 1 v=p•v) (z : ip (tp b b) v=0) :
    (2*lam-α)*ip v v ≤ 2*hf U 0 v v+2*mu*ip (R 0 c c v) v+2*β*ip (tp b d) v^2 := by
  have A := ((lI 0 dv.r dv.r).mul lam).le ((((lH pu 0 dv dv).add ((lR 0 dc dv).mul mu)).add ((lR 0 db dv).mul α)).add ((lR 0 dd dv).mul β)) fun x => h _ (dv.up x 0)
  --> A : lam * ip v v ≤ hf U 0 v v + mu * ip (R 0 c c v) v + α * ip (R 0 b b v) v + β * ip (R 0 d d v) v
  have e i f : rdm₁ v i f f = ip (R i f f v) v := by unfold rdm₁ ip R; congr 1; ext; /-> x✝ : Config 2  ⊢ f (x✝ i) * v x✝ * ∫ (y : Space), f y * v (update x✝ i y) = (f (x✝ i) * ∫ (y : Space), f y * v (update x✝ i y)) * v x✝ -/ ring
  have s {f} (a : Dif f) : ip (R 1 f f v) v = ip (R 0 f f v) v := by rw [Rsw,ipsw,P,RS,bI.ss hp fp dv]
  have db' := (ipc d b).trans bd
  --> db' : ip d b = 0
  have B := rdm₁_add_rdm₁_le (s:={()}) (t:={()}) (f:=fun _ => b) (g:=fun _ => b) dv.r (fun _ _ => db.r) (fun _ _ => db.r) (fun _ _ _ _ => bb) (fun _ _ _ _ => bb)
  --> B : ∑ a ∈ {()}, rdm₁ v 0 b b + ∑ b_1 ∈ {()}, rdm₁ v 1 b b ≤ (∫ (x : Config 2), v x ^ 2) + ∑ a ∈ {()}, ∑ b_1 ∈ {()}, (∫ (x : Config 2), b (x 0) * b (x 1) * v x) ^ 2
  have C := rdm₁_add_rdm₁_le (s:={()}) (t:=univ) (f:=fun _ => b) (g:=![b,d]) dv.r (fun _ _ => db.r) (by simp [Fin.forall_fin_two,db.r,dd.r]) (fun _ _ _ _ => bb) (by intro i _ j _; fin_cases i <;> fin_cases j; /-> a✝¹ a✝ : (fun i => i) ⟨0, ⋯⟩ ∈ univ  ⊢ ∫ (y : Space), ![b, d] ((fun i => i) ⟨0, ⋯⟩) y * ![b, d] ((fun i => i) ⟨0, ⋯⟩) y = if (fun i => i) ⟨0, ⋯⟩ = (fun i => i) ⟨0, ⋯⟩ then 1 else 0 -/ exacts [bb,bd,db',d1])
  --> C : ∑ a ∈ {()}, rdm₁ v 0 b b + ∑ b_1, rdm₁ v 1 (![b, d] b_1) (![b, d] b_1) ≤ (∫ (x : Config 2), v x ^ 2) + ∑ a ∈ {()}, ∑ b_1, (∫ (x : Config 2), b (x 0) * ![b, d] b_1 (x 1) * v x) ^ 2
  have t (f g : F1) : ∫ x,f (x 0)*g (x 1)*v x = ip (tp f g) v := rfl
  simp only [sum_singleton,Fin.sum_univ_two,Matrix.cons_val_zero,Matrix.cons_val_one,e,t,s db,s dd,z,ipsq] at B C
  --> B : ip (R 0 b b v) v + ip (R 0 b b v) v ≤ ip v v + 0 ^ 2
  --> C : ip (R 0 b b v) v + (ip (R 0 b b v) v + ip (R 0 d d v) v) ≤ ip v v + (0 ^ 2 + ip (tp b d) v ^ 2)
  linear_combination 2*A+2*β*C+mul_le_mul_of_nonneg_left B (sub_nonneg.2 ab)
theorem dual {k : Fn 2} (w : Pot W) (w0 : ∀ x,0<W x) (s : Pot k) (h : ∀ x,1 ≤ Vp W 0 1 x*k x) (a : Dif u) (b : Dif v) (t:ℝ) : 2*t*ip u v ≤ Vf W 0 1 v v+t^2*ip (k*u) u := by
  refine (Lf.mul (μ:=volume) ⟨ii a.r b.r,rfl⟩ _).le (Lf.add ⟨ii (b.pot (w.vp 0 1)).r b.r,rfl⟩ (Lf.mul ⟨ii (a.pot s).r a.r,rfl⟩ _)) fun y => ?_
  --> y : Config 2  ⊢ 2 * t * (u y * v y) ≤ (Vp W 0 1 * v) y * v y + t ^ 2 * ((k * u) y * u y)
  refine le_of_mul_le_mul_left ?_ (show 0<Vp W 0 1 y from w0 _); simp only [Pi.mul_apply]
  --> ⊢ Vp W 0 1 y * (2 * t * (u y * v y)) ≤ Vp W 0 1 y * (Vp W 0 1 y * v y * v y + t ^ 2 * (k y * u y * u y))
  linear_combination sq_nonneg (Vp W 0 1 y*v y-t*u y)+(t*u y)^2*h y
theorem Rlin {ξ y : F1} {a:ℝ} (a0 : 0<a) (d : Dif ξ) (e : Dif y) (b : Dif v) (t:ℝ) : 2*t*ip (tp ξ y) v ≤ a⁻¹*ip (R 0 ξ ξ v) v+t^2*a*ip y y := by
  have h := Rpos 0 d (F:=ip ξ ξ•v+(-t*a)•tp ξ y) fp
  --> h : 0 ≤ ip (R 0 ξ ξ (ip ξ ξ • v + (-t * a) • tp ξ y)) (ip ξ ξ • v + (-t * a) • tp ξ y)
  by_cases z : ip ξ ξ=0
  --> z : ip ξ ξ = 0
  · have := cs (d.tp e) b; rw [iptp,z] at this; simp at this; rw [this,mul_zero]; have := Rpos 0 d b; have := ip0 y; /-> this✝¹ : ip (tp ξ y) v = 0;  this✝ : 0 ≤ ip (R 0 ξ ξ v) v;  this : 0 ≤ ip y y  ⊢ 0 ≤ a⁻¹ * ip (R 0 ξ ξ v) v + t ^ 2 * a * ip y y -/ positivity
  --> z : ¬ip ξ ξ = 0
  rw [(bR d 0).sq _ fp fp] at h; simp only [RS,R0tp,ipS,ipS',iptp] at h
  --> h : 0 ≤ ip ξ ξ * (ip ξ ξ * ip (R 0 ξ ξ v) v) + 2 * (-t * a) * (ip ξ ξ * (ip ξ ξ * ip (tp ξ y) v)) + (-t * a) ^ 2 * (ip ξ ξ * (ip ξ ξ * ip y y))
  refine le_of_mul_le_mul_left ?_ (show 0 < ip ξ ξ^2*a by positivity)
  --> ⊢ ip ξ ξ ^ 2 * a * (2 * t * ip (tp ξ y) v) ≤ ip ξ ξ ^ 2 * a * (a⁻¹ * ip (R 0 ξ ξ v) v + t ^ 2 * a * ip y y)
  linear_combination h-ip ξ ξ^2*ip (R 0 ξ ξ v) v*mul_inv_cancel₀ a0.ne'
theorem valS {φ φt kφ M r X B : Fn 2} {E g β ν aY D F σ ee pn rr rφ : ℝ} (pu : Pot U) (w : Pot W) (dc : Dif c) (n : ip c c=1)
    (d1 : Dif φ) (d2 : Dif φt) (d3 : Dif kφ) (d4 : Dif M) (d5 : Dif r) (d6 : Dif X) (d7 : Dif B) (dv : Dif v)
    (s1 : Par 1 φ) (s2 : Par 1 φt) (sv : Par 1 v) (v0 : R 0 c c v=0) (act : Act U 1 1 (-E) φ kφ) (nX : ip X X=1) (hB : ip B φ≠0)
    (gap : ∀ v, Dif v → Par 1 v → ip B v=0 → g*ip v v ≤ hf U 0 v v+hf U 1 v v+2*mu*ip (R 0 c c v) v+2*β*ip X v^2)
    (du : ∀ v, Dif v → Par 1 v → 2*ν*ip X v^2 ≤ Vf W 0 1 v v) (hF : ∀ t:ℝ, 2*t*ip M v ≤ F+t^2*aY)
    (hσ : nr (kφ+Vp W 0 1*φt+M) ≤ σ) (he : nr (φ-φt) ≤ ee) (hp : nr (R 0 c c φ) ≤ pn) (hr : nr r ≤ rr) (hrφ : |ip r φt|+rr*ee ≤ rφ)
    (m0 : 0 ≤ mu) (b0 : 0 ≤ β) (hν : 11/10*β ≤ ν) (D0 : 0<D) (g0 : 0<g-E-(3/2)*rr^2/D)
    (fin : σ^2/(g-E-(3/2)*rr^2/D)+2*mu*pn^2+22*β*ee^2+3*rφ^2/D+aY+ip (Vp W 0 1*φt) φt ≤ ip kφ φ+2*ip (Vp W 0 1*φt) φ+2*ip M φ) :
    ip r v^2/D+E*ip v v ≤ hf U 0 v v+hf U 1 v v+Vf W 0 1 v v+F := by
  obtain ⟨t,ht⟩ : ∃ t,ip B v=t*ip B φ := ⟨ip B v/ip B φ,by field_simp⟩
  obtain ⟨δ,dδ,sδ,rfl⟩ : ∃ δ,Dif δ ∧ Par 1 δ ∧ v=δ+t•φ := ⟨v-t•φ,fp,sv.sub (s1.smul t),by simp⟩
  --> ⊢ ip r (δ + t • φ) ^ 2 / D + E * ip (δ + t • φ) (δ + t • φ) ≤ hf U 0 (δ + t • φ) (δ + t • φ) + hf U 1 (δ + t • φ) (δ + t • φ) + Vf W 0 1 (δ + t • φ) (δ + t • φ) + F
  have G := gap δ dδ sδ (by ipx at ht; /-> ht : ip B δ + t * ip B φ = t * ip B φ  ⊢ ip B δ = 0 -/ linarith)
  --> G : g * ip δ δ ≤ hf U 0 δ δ + hf U 1 δ δ + 2 * mu * ip (R 0 c c δ) δ + 2 * β * ip X δ ^ 2
  rw [RA dc fp fp,RS,add_eq_zero_iff_eq_neg] at v0
  --> v0 : R 0 c c δ = -(t • R 0 c c φ)
  rw [Ncc dc n dδ dδ,v0] at G; ipx at G
  --> G : g * ip δ δ ≤ hf U 0 δ δ + hf U 1 δ δ + 2 * mu * -(t * -(t * ip (R 0 c c φ) (R 0 c c φ))) + 2 * β * ip X δ ^ 2
  have V := du (δ+t•φ+(-t)•φt) fp (sv.add (s2.smul _))
  --> V : 2 * ν * ip X (δ + t • φ + -t • φt) ^ 2 ≤ Vf W 0 1 (δ + t • φ + -t • φt) (δ + t • φ + -t • φt)
  rw [(bV w 0 1).sq _ dv d2] at V
  --> V : … ≤ Vf W 0 1 (δ + t • φ) (δ + t • φ) + 2 * -t * Vf W 0 1 φt (δ + t • φ) + (-t) ^ 2 * Vf W 0 1 φt φt
  have Y := young g0 t dδ (g:=kφ+Vp W 0 1*φt+M) fp
  --> Y : 0 ≤ (g - E - 3 / 2 * rr ^ 2 / D) * ip δ δ + 2 * t * ip (kφ + Vp W 0 1 * φt + M) δ + t ^ 2 * ip (kφ + Vp W 0 1 * φt + M) (kφ + Vp W 0 1 * φt + M) / (g - E - 3 / 2 * rr ^ 2 / D)
  rw [ipA fp fp dδ,ipA fp fp dδ] at Y
  --> Y : 0 ≤ … + 2 * t * (ip kφ δ + ip (Vp W 0 1 * φt) δ + ip M δ) + …
  have Y' := div_le_div_of_nonneg_right (nrle hσ) g0.le
  --> Y' : ip (kφ + Vp W 0 1 * φt + M) (kφ + Vp W 0 1 * φt + M) / (g - E - 3 / 2 * rr ^ 2 / D) ≤ σ ^ 2 / (g - E - 3 / 2 * rr ^ 2 / D)
  have x1 : ip X (φ-φt)^2 ≤ ee^2 := (cs d6 (d1.sub d2)).trans (by rw [nX,one_mul]; /-> ⊢ ip (φ - φt) (φ - φt) ≤ ee ^ 2 -/ exact nrle he)
  have x2 := abs_le.1 (cs2 d5 fp hr he)
  --> x2 : -(rr * ee) ≤ ip r (φ - φt) ∧ ip r (φ - φt) ≤ rr * ee
  have x3 : ip r φ^2 ≤ rφ^2 := by ipx at x2; /-> x2 : -(rr * ee) ≤ ip r φ - ip r φt ∧ ip r φ - ip r φt ≤ rr * ee -/ apply sq_le_sq' <;> linarith [le_abs_self (ip r φt),neg_abs_le (ip r φt),x2.1,x2.2]
  have x4 := (cs d5 dδ).trans (mul_le_mul_of_nonneg_right (nrle hr) (ip0 _))
  --> x4 : ip r δ ^ 2 ≤ rr ^ 2 * ip δ δ
  have f := hF t
  --> f : 2 * t * ip M (δ + t • φ) ≤ F + t ^ 2 * aY
  rw [(bH pu 0).sq _ dδ d1,(bH pu 1).sq _ dδ d1,bI.sq _ dδ d1]
  --> ⊢ ip r (δ + t • φ) ^ 2 / D + E * (ip δ δ + 2 * t * ip φ δ + t ^ 2 * ip φ φ) ≤ hf U 0 δ δ + 2 * t * hf U 0 φ δ + t ^ 2 * hf U 0 φ φ + (hf U 1 δ δ + 2 * t * hf U 1 φ δ + t ^ 2 * hf U 1 φ φ) + Vf W 0 1 (δ + t • φ) (δ + t • φ) + F
  generalize Vf W 0 1 (δ+t•φ) (δ+t•φ) = vv at *
  --> vv : ℝ
  --> V : 2 * ν * ip X (δ + t • φ + -t • φt) ^ 2 ≤ vv + 2 * -t * Vf W 0 1 φt (δ + t • φ) + (-t) ^ 2 * Vf W 0 1 φt φt
  --> ⊢ … ≤ … + vv + F
  unfold Vf at V
  --> V : … ≤ vv + 2 * -t * ip (Vp W 0 1 * φt) (δ + t • φ) + (-t) ^ 2 * ip (Vp W 0 1 * φt) φt
  ipx at V x1 f ⊢
  --> V : 2 * ν * (ip X δ + t * ip X φ + -t * ip X φt) ^ 2 ≤ vv + 2 * -t * (ip (Vp W 0 1 * φt) δ + t * ip (Vp W 0 1 * φt) φ) + (-t) ^ 2 * ip (Vp W 0 1 * φt) φt
  --> x1 : (ip X φ - ip X φt) ^ 2 ≤ ee ^ 2;  f : 2 * t * (ip M δ + t * ip M φ) ≤ F + t ^ 2 * aY
  --> ⊢ (ip r δ + t * ip r φ) ^ 2 / D + … ≤ …
  linear_combination G+V+Y+t^2*Y'+f+t^2*fin+2*mu*t^2*nrle hp+22*β*t^2*x1+3*t^2/D*x3+(3/2)/D*x4+1/2/D*sq_nonneg (ip r δ-2*t*ip r φ)+2*(ip X δ+t*(ip X φ-ip X φt))^2*hν+β/5*sq_nonneg (ip X δ+11*t*(ip X φ-ip X φt))-2*t*act δ dδ-t^2*act φ d1
end LN
end
end

-- Module C2
def C2.Facts : Prop :=
  (∀ «q» : ℕ, «q» < (6 : ℕ) → (((Numerics.«ga» (Numerics.«pj» «q») (0 : ℕ)) = (0 : ℝ)) ∧ (∀ «i» : ℕ, «i» < (16000 : ℕ) → (((Numerics.«pB» «q») - ((Numerics.«psg» «q») * (Numerics.«we» (Numerics.«pj» «q») (0 : ℕ)))) ≤ ((Numerics.«PP» «q» (Numerics.«mesh» «i») (Numerics.«mesh» … (the rest restates the numerics in Lean)
section
noncomputable section
namespace LN
open QM Function Finset Numerics Real
def eo (o i : ℕ) : F1 := lc 4 (oc o) fun t => e0 t i
@[fun_prop] theorem deo (o i) : Dif (eo o i) := dlc fun _ => de0 _ _
def VV (o a : ℕ) : F1 := lc (ln a) (vv a) (eo o)
@[fun_prop] theorem dV (o a) : Dif (VV o a) := dlc (deo o)
theorem iGp (o i O j) : ip (eo o i) (eo O j)=Gp o i O j := by rw [eo,eo,bI.lc2 (fun _ => de0 _ _) (fun _ => de0 _ _),Gp]; /-> ⊢ ∑ i_1 ∈ range 4, oc o i_1 * ∑ j_1 ∈ range 4, oc O j_1 * ip (e0 i_1 i) (e0 j_1 j) = ∑ t ∈ range 4, oc o t * ∑ s ∈ range 4, oc O s * G0 t i s j -/ simp only [iG0]
theorem iV (o a O b) : ip (VV o a) (VV O b)=GV o a O b := by rw [VV,VV,bI.lc2 (deo _) (deo _),GV]; /-> ⊢ ∑ i ∈ range (ln a), vv a i * ∑ j ∈ range (ln b), vv b j * ip (eo o i) (eo O j) = ∑ i ∈ range (ln a), vv a i * GH o i O b -/ simp only [iGp,GH]
theorem eo0 : eo 0=pr := by ext; /-> x✝¹ : ℕ;  x✝ : Space  ⊢ eo 0 x✝¹ x✝ = pr x✝¹ x✝ -/ simp [eo,lca,sum_range_succ,oc,e00]
theorem V0 (a) : VV 0 a=lc (ln a) (vv a) pr := by rw [VV,eo0]
theorem ipr (i j) : ip (pr i) (pr j)=G0 0 i 0 j := by rw [←iG0,e00]
theorem actV {B} (H : BF B) {o f} (d : Dif f) (h : ∀ i,B (pr i) f=ip (eo o i) f) (a) : B (VV 0 a) f=ip (VV o a) f := by rw [V0,VV,H.lc dp d,bI.lc (deo o) d]; /-> ⊢ ∑ i ∈ range (ln a), vv a i * B (pr i) f = ∑ i ∈ range (ln a), vv a i * ip (eo o i) f -/ simp only [h]
theorem fE {v f g : F1} (p : Pot v) (a : Dif f) (b : Dif g) : form₁ v f g=(∑ k,ip (pd (unit k) f) (pd (unit k) g))/2+ip (v*f) g := by rw [form₁_eq p.s.weight a.t b.t,sum_div]; /-> ⊢ ∑ k, (∫ (x : Space), pd (unit k) f x * pd (unit k) g x) / 2 + ∫ (x : Space), v x * (f x * g x) = ∑ i, ip (pd (unit i) f) (pd (unit i) g) / 2 + ip (v * f) g -/ simp only [ip,Pi.mul_apply,mul_assoc]
theorem r9 : rp 9 PN=rp 5 PN+(1/2:ℝ)•rp 6 PN := by ext; simp [rp,rad,gs,cn,we,ga,mul_sum,←sum_add_distrib]; /-> x✝ : Space  ⊢ ∑ x ∈ range 17, (dwe 5 x + dwe 6 x / 2) * rexp (-(|dga 2 x| * ‖x✝ - PN‖ ^ 2)) = ∑ x ∈ range 17, (dwe 5 x * rexp (-(|dga 2 x| * ‖x✝ - PN‖ ^ 2)) + 2⁻¹ * (dwe 6 x * rexp (-(|dga 2 x| * ‖x✝ - PN‖ ^ 2)))) -/ exact sum_congr rfl fun _ _ => by ring
theorem U7 : UU 7=UU 2+rp 9 PN := by
  have : rp 7 PN=rp 2 PN+rp 9 PN := by
    ext; /-> x✝ : Space  ⊢ rp 7 PN x✝ = (rp 2 PN + rp 9 PN) x✝ -/ simp [rp,rad,gs,cn,we,ga,add_mul (dwe 2 _),sum_add_distrib,←sum_filter,show filter (·<17) (range 44)=range 17 by decide]
  rw [UU,UU,this]; /-> ⊢ rp 2 PN + rp 9 PN + rp 3 PL = rp 2 PN + rp 3 PL + rp 9 PN -/ abel
theorem hsplit {f g} (a : Dif f) (b : Dif g) {s} (hs : s<2) : h1 (UU (2+5*s)) f g=sh 1*form₁ (va 1) f g+sh 2*form₁ (va 2) f g+s*ip (rp 9 PN*f) g := by
  rw [fE (pva _) a b,fE (pva _) a b]
  --> ⊢ h1 (UU (2 + 5 * s)) f g = sh 1 * ((∑ k, ip (pd (unit k) f) (pd (unit k) g)) / 2 + ip (va 1 * f) g) + sh 2 * ((∑ k, ip (pd (unit k) f) (pd (unit k) g)) / 2 + ip (va 2 * f) g) + ↑s * ip (rp 9 PN * f) g
  interval_cases s <;> simp only [Nat.reduceMul,Nat.reduceAdd,U7] <;> simp only [h1,UU,add_mul,va,smul_mul_assoc] <;> ipx <;> simp [sh,kap,Pt0,Pt4] <;> ring
theorem actp {o s f} (d : Dif f) (h : s<2) (k : 3 ≤ o) (e : s=if 5 ≤ o then 1 else 0) (i) : h1 (UU (2+5*s)) (pr i) f+oc o 0*ip (pr i) f=ip (eo o i) f := by
  rw [hsplit (dp i) d h,e12 (by simp) _ d.t,e12 (by simp) _ d.t,eo,bI.lc (fun _ => de0 _ _) d]
  --> ⊢ sh 1 * ip (e0 1 i) f + sh 2 * ip (e0 2 i) f + ↑s * ip (rp 9 PN * pr i) f + oc o 0 * ip (pr i) f = ∑ i_1 ∈ range 4, oc o i_1 * ip (e0 i_1 i) f
  simp [sum_range_succ,e00,e03,oc,k.not_gt,e]; /-> ⊢ ((… + if 5 ≤ o then ip (rp 9 PN * pr i) f else 0) + if o = 0 then ip (pr i) f else if o = 3 then 0 else if o < 6 then -(Lam (o - 4) * ip (pr i) f) else -pa 2 / 2 * ip (pr i) f) = (if o = 0 then ip (pr i) f else if o = 3 then 0 else if o < 6 then -(Lam (o - 4) * ip (pr i) f) else -pa 2 / 2 * ip (pr i) f) + sh 1 * ip (e0 1 i) f + sh 2 * ip (e0 2 i) f + if 5 ≤ o then ip (rp 9 PN * pr i) f else 0 -/ ring
theorem acth {o s f} (d : Dif f) (h : s<2) (k : 3 ≤ o) (e : s=if 5 ≤ o then 1 else 0) (a) : h1 (UU (2+5*s)) (VV 0 a) f+oc o 0*ip (VV 0 a) f=ip (VV o a) f := actV ((bH1 (pUU _)).add (bI.mul _)) d (actp d h k e) a
theorem imom (w p a b) : ip (rp (1+7*w) PN*VV 0 a) (rp (p/4) (Pt p)*VV 0 b)=mom w p a b := by
  have e (u : F1) n x : u*lc n x pr=lc n x fun i => u*pr i := by simp [lc,mul_sum]
  rw [V0,V0,e,e,bI.lc2 (fun _ => (dp _).pot (prp _ _)) (fun _ => (dp _).pot (prp _ _)),←Pt0,mom]; /-> ⊢ ∑ i ∈ range (ln a), vv a i * ∑ j ∈ range (ln b), vv b j * ip (rp (1 + 7 * w) (Pt 0) * pr i) (rp (p / 4) (Pt p) * pr j) = ∑ i ∈ range (ln a), vv a i * ∑ j ∈ range (ln b), vv b j * one i j (1 + 7 * w) 0 (p / 4) p -/ simp only [ione]
theorem rp1 (P) : rp 1 P=1 := by ext; /-> ⊢ rp 1 P x✝ = 1 x✝ -/ simp [rp,rad]
theorem rp0 (P x) : rp 0 P x=‖x-P‖^2 := by simp [rp,rad]
theorem cell {s:ℝ} (h : 0 ≤ s) : ∃ i<nc+1,sm i ≤ s ∧ (i<nc → s ≤ sm (i+1)) := by
  induction nc with
  --> ⊢ ∃ i < 0 + 1, sm i ≤ s ∧ (i < 0 → s ≤ sm (i + 1))
  | zero => exact ⟨0,by simp,by simpa [sm],by simp⟩
  | succ n k =>
    --> n : ℕ;  k : ∃ i < n + 1, sm i ≤ s ∧ (i < n → s ≤ sm (i + 1))
    --> ⊢ ∃ i < n + 1 + 1, sm i ≤ s ∧ (i < n + 1 → s ≤ sm (i + 1))
    obtain ⟨i,a,b,c⟩ := k
    --> i : ℕ;  a : i < n + 1;  b : sm i ≤ s;  c : i < n → s ≤ sm (i + 1)
    by_cases h : s ≤ sm (n+1)
    --> h : s ≤ sm (n + 1)
    · exact ⟨i,by omega,b,fun _ => if z : i<n then c z else by rwa [show i=n by omega]⟩
    --> h : ¬s ≤ sm (n + 1)
    · exact ⟨n+1,by omega,by linarith,by simp⟩
theorem lole {s i} (a : sm i ≤ s) (b : i<nc → s ≤ sm (i+1)) (j g) : lo j g i ≤ g*gs j s := by
  rw [lo,gs,mul_sum]; refine sum_le_sum fun m _ => ?_
  --> m : ℕ;  x✝ : m ∈ range (cn j)
  --> ⊢ min (g * we j m * rexp (-ga j m * sm i)) (g * we j m * if i < nc then rexp (-ga j m * sm (i + 1)) else ↑(if ga j m ≤ 0 then 1 else 0)) ≤ g * (we j m * rexp (-ga j m * s))
  have := ga0 j m; rw [←mul_assoc]
  --> this : 0 ≤ ga j m  ⊢ … ≤ g * we j m * rexp (-ga j m * s)
  rcases le_total 0 (g*we j m) with h|h
  --> h : 0 ≤ g * we j m
  · refine min_le_of_right_le (mul_le_mul_of_nonneg_left ?_ h); split_ifs with x y
    --> x : i < nc  ⊢ rexp (-ga j m * sm (i + 1)) ≤ rexp (-ga j m * s)
    · have := b x; /-> this : s ≤ sm (i + 1) -/ exact exp_le_exp.2 (by nlinarith)
    --> x : ¬i < nc;  y : ga j m ≤ 0  ⊢ ↑1 ≤ rexp (-ga j m * s)
    · simp [le_antisymm y this]
    --> x : ¬i < nc;  y : ¬ga j m ≤ 0  ⊢ ↑0 ≤ rexp (-ga j m * s)
    · simp [exp_nonneg]
  --> h : g * we j m ≤ 0
  · exact min_le_of_left_le (mul_le_mul_of_nonpos_left (exp_le_exp.2 (by nlinarith)) h)
theorem rpg {j} (h : 2 ≤ j) (P x) : rp j P x=gs j (‖x-P‖^2) := by rw [rp,rad,if_neg (by omega),if_neg (by omega)]
def kk (L:ℝ) (y : Space) : F1 := fun x => ((rp 0 y x+1/1000)/L+L)/2
@[fun_prop] theorem pkk (L y) : Pot (kk L y) := by have := (prp 0 y).t; have := (prp 0 y).d; unfold kk; /-> this✝ : Tempered (rp 0 y);  this : Differentiable ℝ (rp 0 y)  ⊢ Pot fun x => ((rp 0 y x + 1 / 1000) / L + L) / 2 -/ exact ⟨fp,fp⟩
set_option maxHeartbeats 400000
variable (F : C2.Facts)
include F
theorem pw (q) (hq : q<6) {x P : Space} (h : x≠P) : pB q ≤ py q/‖x-P‖^2+pz q/‖x-P‖+psg q*rp (pj q) P x := by
  have m := ((minorant_poles (r₀:=mesh 0) (n:=4) (py q) (pz q) (by interval_cases q <;> norm_num [py,pz])).add (.sum (J:=cn (pj q)-1) fun m _ => minorant_gaussian (psg q*we (pj q) (m+1)) (ga0 (pj q) (m+1)))).le (g:=mesh) (m:=16000) (F.1 q hq).2 (by simp) (by simp [mesh]) (norm_pos_iff.2 (sub_ne_zero.2 h)) (by simp [mesh]) (by simp [mesh])
  --> m : pB q - psg q * we (pj q) 0 ≤ py q / ‖x - P‖ ^ 2 + pz q / ‖x - P‖ + ∑ j ∈ range (cn (pj q) - 1), psg q * we (pj q) (j + 1) * rexp (-ga (pj q) (j + 1) * ‖x - P‖ ^ 2)
  rw [rpg (by interval_cases q <;> simp [pj]),gs,mul_sum,show cn (pj q)=cn (pj q)-1+1 by interval_cases q <;> rfl,sum_range_succ',(F.1 q hq).1]; simp only [mul_assoc,neg_zero,zero_mul,exp_zero] at m ⊢; /-> m : pB q - psg q * we (pj q) 0 ≤ py q / ‖x - P‖ ^ 2 + pz q / ‖x - P‖ + ∑ x_1 ∈ range (cn (pj q) - 1), psg q * (we (pj q) (x_1 + 1) * rexp (-ga (pj q) (x_1 + 1) * ‖x - P‖ ^ 2))  ⊢ pB q ≤ py q / ‖x - P‖ ^ 2 + pz q / ‖x - P‖ + (∑ k ∈ range (cn (pj q) - 1), psg q * (we (pj q) (k + 1) * rexp (-ga (pj q) (k + 1) * ‖x - P‖ ^ 2)) + psg q * (we (pj q) 0 * 1)) -/ linarith
theorem orth : ip (VV 0 0) (VV 0 0)=1 ∧ ip (VV 0 1) (VV 0 1)=1 ∧ ip (VV 0 2) (VV 0 2)=1 ∧ ip (VV 0 1) (VV 0 2)=0 := by
  have I x y : ip (lc nP x pr) (lc nP y pr)=∑ i∈range nP,x i*∑ j∈range nP,y j*G0 0 i 0 j := by rw [bI.lc2 dp dp]; /-> ⊢ ∑ i ∈ range nP, x i * ∑ j ∈ range nP, y j * ip (pr i) (pr j) = … -/ simp only [ipr]
  have S (t:ℝ) x : lc nP (fun i => t*x i) pr=t•lc nP x pr := by simp [lc,smul_sum,smul_smul]
  have N {x r} (e : ip (lc nP x pr) (lc nP x pr)=r) (h : 0<r) : ip (lc nP (fun i => 1/√r*x i) pr) (lc nP (fun i => 1/√r*x i) pr)=1 := by rw [S,ipS,ipS',e]; field_simp; /-> ⊢ r = √r ^ 2 -/ rw [sq_sqrt h.le]
  obtain ⟨a,b,c⟩ := F.2.1
  --> a : 0 < rd 0;  b : 0 < rd 1;  c : 0 < rdd
  have B : ip (VV 0 1) (VV 0 1)=1 := by rw [V0]; /-> ⊢ ip (lc (ln 1) (vv 1) pr) (lc (ln 1) (vv 1) pr) = 1 -/ exact N (I _ _) b
  refine ⟨by rw [V0]; exact N (I _ _) a,B,by rw [V0]; exact N (I _ _) c,?_⟩
  --> ⊢ ip (VV 0 1) (VV 0 2) = 0
  have e : VV 0 2=(1/√rdd)•(lc nP (dvec 2) pr-obd•VV 0 1) := by
    rw [V0,V0]; refine (S _ dR).trans ?_; congr 1; /-> ⊢ lc nP dR pr = lc nP (dvec 2) pr - obd • lc (ln 1) (vv 1) pr -/ simp [lc,dR,ln,vv,sub_smul,smul_sum,smul_smul]
  have o : ip (VV 0 1) (lc nP (dvec 2) pr)=obd := by rw [V0]; /-> ⊢ ip (lc (ln 1) (vv 1) pr) (lc nP (dvec 2) pr) = obd -/ exact I _ _
  rw [e,ipS',ipB' (dlc dp) fp fp,ipS',B,o]; /-> ⊢ 1 / √rdd * (obd - obd * 1) = 0 -/ simp
theorem atom {o n k a : ℕ} (h : o=1 ∨ o=2) (hn : (n:ℝ)+1=5-o) (hk : (hydrogenShells n).card ≤ k) (P : psd k fun i j => -GV o (a+i) 0 (a+j)-if i=j then 1 else 0) {f} (d : Dif f) : rho o*ip f f-∑ i∈range k,ip (VV o (a+i)) f^2 ≤ form₁ (va o) f f := by
  have w := (pva o).s.weight
  --> w : Weight (va o)
  have fw := few (Z:=201/20) (C:=pa (o+2)) (Pt (if o=2 then 4 else 0)) n k hk (by norm_num) (pva o) fun x hx => by
    --> x : Space;  hx : x ≠ Pt (if o = 2 then 4 else 0)
    --> ⊢ -pa (o + 2) ≤ va o x + 1 / 8000 / ‖x - Pt (if o = 2 then 4 else 0)‖ ^ 2 + 999 / 1000 * (201 / 20) / ‖x - Pt (if o = 2 then 4 else 0)‖
    have := pw F (o+2) (by omega) hx
    --> this : pB (o + 2) ≤ py (o + 2) / ‖x - Pt (if o = 2 then 4 else 0)‖ ^ 2 + pz (o + 2) / ‖x - Pt (if o = 2 then 4 else 0)‖ + psg (o + 2) * rp (pj (o + 2)) (Pt (if o = 2 then 4 else 0)) x
    rcases h with rfl|rfl <;> simp [pB,py,pz,psg,pj,va] at this ⊢ <;> linarith
  --> fw : FewBelow Trial (form₁ (va o)) (999 / 1000 * bohrLevel (201 / 20) n - pa (o + 2)) k
  rw [bohrLevel,hn,←rho] at fw
  --> fw : FewBelow Trial (form₁ (va o)) (rho o) k
  have e a : VV o a+rho o•VV 0 a=lc (ln a) (vv a) (e0 o) := by
    simp only [VV,eo0,lc,smul_sum,←sum_add_distrib]; refine sum_congr rfl fun i _ => ?_
    --> i : ℕ;  x✝ : i ∈ range (ln a)  ⊢ vv a i • eo o i + rho o • vv a i • pr i = vv a i • e0 o i
    rcases h with rfl|rfl <;> simp [eo,lc,sum_range_succ,oc,e00] <;> module
  have S a : Sends Trial (form₁ (va o)) (VV 0 a) (VV o a+rho o•VV 0 a) := ⟨(dV _ _).t,((dV _ _).add ((dV _ _).smul _)).r.memLp,fun f t => by
    --> P : psd k fun i j => -GV o (a✝ + i) 0 (a✝ + j) - if i = j then 1 else 0;  d : Dif f✝;  t : Trial f
    --> ⊢ form₁ (va o) (VV 0 a) f = ∫ (x : Space), (VV o a + rho o • VV 0 a) x * f x
    rw [e,V0,funext (lca (e:=pr)),form₁_sum w _ _ (fun i _ => (dp i).t) t]
    --> ⊢ ∑ i ∈ range (ln a), vv a i * form₁ (va o) (pr i) f = ∫ (x : Space), lc (ln a) (vv a) (e0 o) x * f x
    simp only [lca,sum_mul,mul_assoc,e12 h _ t]
    --> ⊢ ∑ x ∈ range (ln a), vv a x * ip (e0 o x) f = ∫ (x : Space), ∑ x_1 ∈ range (ln a), vv a x_1 * (e0 o x_1 x * f x)
    rw [integral_finsetSum _ fun i _ => (ii (de0 o i).r t.rapid).const_mul _]; /-> ⊢ … = ∑ i ∈ range (ln a), ∫ (a_1 : Space), vv a i * (e0 o i a_1 * f a_1) -/ simp only [integral_const_mul,ip]⟩
  have := (isL2Form_form₁ w).lehmann_operator fw (fun i _ => S (a+i)) (psd_congr P fun i _ j _ => by rw [(S _).eq _ (dV _ _).t,←ip,←ip,ipA fp fp fp,ipS,iV o]; ring) f d.t
  --> this : (rho o * ∫ (x : Space), f x ^ 2) - ∑ i ∈ range k, (∫ (x : Space), ((VV o (a + i) + rho o • VV 0 (a + i)) x - rho o * VV 0 (a + i) x) * f x) ^ 2 ≤ form₁ (va o) f f
  simpa only [Pi.add_apply,Pi.smul_apply,smul_eq_mul,add_sub_cancel_right,ipsq,ip] using this
theorem oneb (s) (hs : s<2) {f} (d : Dif f) : pa (1+8*s)*ip f f ≤ h1 (UU (2+5*s)) f f+pa 6*ip (VV 0 0) f^2+s*pa 7*ip (VV 0 1) f^2+s*pa 8*ip (VV 0 2) f^2 := by
  obtain ⟨-,-,p1,p2,p3,⟨m0,b0,ab⟩,-⟩ := id F
  --> p1 : psd 14 fun i j => -GV 1 (3 + i) 0 (3 + j) - ↑(if i = j then 1 else 0)
  --> p2 : psd 5 fun i j => -GV 2 (17 + i) 0 (17 + j) - ↑(if i = j then 1 else 0);  m0 : 0 ≤ pa 6
  --> b0 : 0 ≤ pa 8;  ab : 2 * pa 8 ≤ pa 7
  have o : oc (4+s) 0= -Lam s := by interval_cases s <;> simp [oc]
  have := lemL ((bH1 (pUU (2+5*s))).add (bI.mul (oc (4+s) 0))) (g:=fun l => VV (go l) (gi l)) (w:=fun i => VV 0 (wi s i)) (k:=fun i => VV (4+s) (wi s i)) (ω:=om s) (n:=19) (m:=22) (p3 s hs).1 (fun _ => dV _ _) (fun _ => dV _ _) (fun _ => dV _ _) (fun i f d => acth d hs (by omega) (by split_ifs <;> omega) _) (fun f d => by
    --> d✝ : Dif f✝
    --> ⊢ 0 ≤ h1 (UU (2 + 5 * s)) f f + oc (4 + s) 0 * ip f f + ∑ l ∈ range 22, om s l * ip (VV (go l) (gi l)) f ^ 2
    have a := atom F (o:=1) (k:=14) (a:=3) (n:=3) (.inl rfl) (by norm_num) (by decide +kernel) (by simpa only [Nat.cast_ite,Nat.cast_one,Nat.cast_zero] using p1) d
    --> a : rho 1 * ip f f - ∑ i ∈ range 14, ip (VV 1 (3 + i)) f ^ 2 ≤ form₁ (va 1) f f
    have b := atom F (o:=2) (k:=5) (a:=17) (n:=2) (.inr rfl) (by norm_num) (by decide +kernel) (by simpa only [Nat.cast_ite,Nat.cast_one,Nat.cast_zero] using p2) d
    --> b : rho 2 * ip f f - ∑ i ∈ range 5, ip (VV 2 (17 + i)) f ^ 2 ≤ form₁ (va 2) f f
    have c : -pa 5*ip f f ≤ ip (rp 9 PN*f) f := by
      rw [←ipS]; refine integral_mono_ae (ii (d.smul _).r d.r) (ii (d.pot (prp _ _)).r d.r) ((volume.ae_ne PN).mono fun x hx => ?_)
      --> x : Space;  hx : x ≠ PN  ⊢ (fun x => (-pa 5 • f) x * f x) x ≤ (fun x => (rp 9 PN * f) x * f x) x
      have := pw F 5 (by simp) hx; simp [pB,py,pz,psg,pj] at this ⊢; /-> this : -pa 5 ≤ rp 9 PN x  ⊢ -(pa 5 * f x * f x) ≤ rp 9 PN x * f x * f x -/ linear_combination f x^2*this
    rw [hsplit d d hs,o,Lam]
    --> ⊢ 0 ≤ sh 1 * form₁ (va 1) f f + sh 2 * form₁ (va 2) f f + ↑s * ip (rp 9 PN * f) f + -(sh 1 * rho 1 + sh 2 * rho 2 - ↑s * pa 5) * ip f f + …
    have a0 : 0 ≤ pa 7 := by linarith
    simp [sum_range_succ,om,go,gi,sh] at a b ⊢
    --> a : rho 1 * ip f f ≤ form₁ (va 1) f f + (ip (VV 1 3) f ^ 2 + ip (VV 1 4) f ^ 2 + ip (VV 1 5) f ^ 2 + ip (VV 1 6) f ^ 2 + ip (VV 1 7) f ^ 2 + ip (VV 1 8) f ^ 2 + ip (VV 1 9) f ^ 2 + ip (VV 1 10) f ^ 2 + ip (VV 1 11) f ^ 2 + ip (VV 1 12) f ^ 2 + ip (VV 1 13) f ^ 2 + ip (VV 1 14) f ^ 2 + ip (VV 1 15) f ^ 2 + ip (VV 1 16) f ^ 2)
    --> b : rho 2 * ip f f ≤ form₁ (va 2) f f + (ip (VV 2 17) f ^ 2 + ip (VV 2 18) f ^ 2 + ip (VV 2 19) f ^ 2 + ip (VV 2 20) f ^ 2 + ip (VV 2 21) f ^ 2)
    --> ⊢ (long)
    linear_combination 7/10*a+2999988/10000000*b+(s:ℝ)*c+ip (VV 0 0) f^2*m0+(s:ℝ)*ip (VV 0 1) f^2*a0+(s:ℝ)*ip (VV 0 2) f^2*b0) (by simp) (CC s) (fun i l => by rw [iV,CC]; simp) (by simp only [iV]; exact (p3 s hs).2) d
  --> this : ∑ l ∈ range 19, om s l * ip (VV (go l) (gi l)) f ^ 2 ≤ h1 (UU (2 + 5 * s)) f f + oc (4 + s) 0 * ip f f + ∑ l ∈ range 22, om s l * ip (VV (go l) (gi l)) f ^ 2 + dl s * ip f f
  rw [sum_range_succ _ 21,sum_range_succ _ 20,sum_range_succ _ 19,o,dl] at this
  --> this : … ≤ h1 (UU (2 + 5 * s)) f f + -Lam s * ip f f + (∑ x ∈ range 19, om s x * ip (VV (go x) (gi x)) f ^ 2 + om s 19 * ip (VV (go 19) (gi 19)) f ^ 2 + om s 20 * ip (VV (go 20) (gi 20)) f ^ 2 + om s 21 * ip (VV (go 21) (gi 21)) f ^ 2) + (Lam s - pa (1 + 8 * s)) * ip f f
  generalize ∑ l∈range 19,om s l*ip (VV (go l) (gi l)) f^2 = z at this
  --> z : ℝ;  this : z ≤ … + (z + … + … + …) + (Lam s - pa (1 + 8 * s)) * ip f f
  simp [om,go,gi] at this; /-> this : z ≤ h1 (UU (2 + 5 * s)) f f + -(Lam s * ip f f) + (z + pa 6 * ip (VV 0 0) f ^ 2 + ↑s * pa 7 * ip (VV 0 1) f ^ 2 + ↑s * pa 8 * ip (VV 0 2) f ^ 2) + (Lam s - pa (1 + 8 * s)) * ip f f -/ linarith
theorem ctx : Ctx (UU 2) (VV 0 0) (pa 1) (pa 6) := ⟨pUU _,dV _ _,(orth F).1,fun g d => by have := oneb F 0 (by simp) d; simp at this; /-> this : pa 1 * ip g g ≤ h1 (UU 2) g g + pa 6 * ip (VV 0 0) g ^ 2  ⊢ 0 ≤ h1 (UU 2) g g + -pa 1 * ip g g + pa 6 * ip (VV 0 0) g ^ 2 -/ linarith⟩
theorem Wl (x) : 0<WV x ∧ ∀ L>0,1 ≤ WV x*(((‖x‖^2+1/1000)/L+L)/2) := by
  obtain ⟨i,h,a,b⟩ := cell (sq_nonneg ‖x‖)
  --> i : ℕ;  h : i < nc + 1;  a : sm i ≤ ‖x‖ ^ 2;  b : i < nc → ‖x‖ ^ 2 ≤ sm (i + 1)
  have k := (F.2.2.2.2.2.2.2.1 i h).2
  --> k : 1 ≤ lo 4 1 i * √(sm i + 1 / 1000)
  have l := lole a b 4 1
  --> l : lo 4 1 i ≤ 1 * gs 4 (‖x‖ ^ 2)
  rw [one_mul] at l; rw [WV,rpg (by simp),sub_zero]
  --> l : lo 4 1 i ≤ gs 4 (‖x‖ ^ 2)
  --> ⊢ 0 < gs 4 (‖x‖ ^ 2) ∧ ∀ L > 0, 1 ≤ gs 4 (‖x‖ ^ 2) * (((‖x‖ ^ 2 + 1 / 1000) / L + L) / 2)
  have p : 0 < lo 4 1 i := pos_of_mul_pos_left (one_pos.trans_le k) (sqrt_nonneg _)
  refine ⟨p.trans_le l,fun L hL => k.trans (mul_le_mul l (sqrt_le_iff.2 ⟨by positivity,?_⟩) (sqrt_nonneg _) (p.le.trans l))⟩
  --> L : ℝ;  hL : L > 0  ⊢ sm i + 1 / 1000 ≤ (((‖x‖ ^ 2 + 1 / 1000) / L + L) / 2) ^ 2
  linarith [sq_nonneg ((‖x‖^2+1/1000)/L-L),div_mul_cancel₀ (‖x‖^2+1/1000) hL.ne']
theorem mom_le {w} (hw : w<2) {y s} (h : ‖y-PN‖^2 ≤ s) : ip (rp (1+7*w) PN*VV 0 0) (kk (mL w s) y*VV 0 0) ≤ mK w s := by
  have L0 : 0 < mL w s := by unfold mL; /-> ⊢ 0 < √|mM w s / mom w 4 0 0| + 1 / 1000000 -/ positivity
  obtain ⟨e0,n0⟩ := F.2.2.2.2.2.2.1 w hw
  --> e0 : 0 < pa (10 + w);  n0 : 0 < mom w 4 0 0
  rw [mK]; generalize mL w s=L at *
  --> L : ℝ;  L0 : 0 < L
  --> ⊢ ip (rp (1 + 7 * w) PN * VV 0 0) (kk L y * VV 0 0) ≤ (mM w s / L + L * mom w 4 0 0) / 2
  let d := y-PN
  have e (f : F1) : kk L y*f=(1/2/L)•((1-d 0-d 1-d 2)•(rp (0/4) (Pt 0)*f)+d 0•(rp (1/4) (Pt 1)*f)+d 1•(rp (2/4) (Pt 2)*f)+d 2•(rp (3/4) (Pt 3)*f)+(‖d‖^2-d 0-d 1-d 2+1/1000)•(rp (4/4) (Pt 4)*f))+(L/2)•(rp (4/4) (Pt 4)*f) := by
    ext x; simp [kk,rp0,rp1,n3,d,Pt,pt,←axN,ax]; ring
  rw [e]; ipx; simp only [imom,mM,mB,sum_range_succ,sum_range_zero]
  --> ⊢ 1 / 2 / L * ((1 - d.ofLp 0 - d.ofLp 1 - d.ofLp 2) * mom w 0 0 0 + d.ofLp 0 * mom w 1 0 0 + d.ofLp 1 * mom w 2 0 0 + d.ofLp 2 * mom w 3 0 0 + (‖d‖ ^ 2 - d.ofLp 0 - d.ofLp 1 - d.ofLp 2 + 1 / 1000) * mom w 4 0 0) + L / 2 * mom w 4 0 0 ≤ (((mom w 4 0 0 + pa (10 + w)) * s + (mom w 0 0 0 + (0 + dip w 0 0 0 ^ 2 + dip w 1 0 0 ^ 2 + dip w 2 0 0 ^ 2) / (4 * pa (10 + w)) + mom w 4 0 0 / 1000)) / L + L * mom w 4 0 0) / 2
  have k (a D:ℝ) : a*D ≤ pa (10+w)*a^2+D^2/(4*pa (10+w)) := by rw [←sub_le_iff_le_add',le_div_iff₀ (by positivity)]; /-> ⊢ (a * D - pa (10 + w) * a ^ 2) * (4 * pa (10 + w)) ≤ D ^ 2 -/ linarith [sq_nonneg (D-2*pa (10+w)*a)]
  have k := add_le_add (add_le_add (k (d 0) (dip w 0 0 0)) (k (d 1) (dip w 1 0 0))) (k (d 2) (dip w 2 0 0))
  --> k : d.ofLp 0 * dip w 0 0 0 + d.ofLp 1 * dip w 1 0 0 + d.ofLp 2 * dip w 2 0 0 ≤ pa (10 + w) * d.ofLp 0 ^ 2 + dip w 0 0 0 ^ 2 / (4 * pa (10 + w)) + (pa (10 + w) * d.ofLp 1 ^ 2 + dip w 1 0 0 ^ 2 / (4 * pa (10 + w))) + (pa (10 + w) * d.ofLp 2 ^ 2 + dip w 2 0 0 ^ 2 / (4 * pa (10 + w)))
  change ‖d‖^2 ≤ s at h; clear_value d
  simp only [n3,dip,Nat.reduceAdd] at h k ⊢
  --> h : d.ofLp 0 ^ 2 + d.ofLp 1 ^ 2 + d.ofLp 2 ^ 2 ≤ s
  --> ⊢ 1 / 2 / L * (… + (d.ofLp 0 ^ 2 + d.ofLp 1 ^ 2 + d.ofLp 2 ^ 2 - d.ofLp 0 - d.ofLp 1 - d.ofLp 2 + 1 / 1000) * mom w 4 0 0) + L / 2 * mom w 4 0 0 ≤ (((mom w 4 0 0 + pa (10 + w)) * s + (mom w 0 0 0 + (0 + (mom w 1 0 0 - mom w 0 0 0 - mom w 4 0 0) ^ 2 + (mom w 2 0 0 - mom w 0 0 0 - mom w 4 0 0) ^ 2 + (mom w 3 0 0 - mom w 0 0 0 - mom w 4 0 0) ^ 2) / (4 * pa (10 + w)) + mom w 4 0 0 / 1000)) / L + L * mom w 4 0 0) / 2
  linear_combination (1/2/L)*(k+(mom w 4 0 0+pa (10+w))*h)
theorem ulw {w} (hw : w<2) {p:ℝ} (hp : p^2=(w:ℕ)) : UL (VV 0 0) WV (rp (5+w) PN) p := by
  obtain ⟨-,-,-,-,-,-,-,A,B,-⟩ := id F
  --> A : ∀ i < nc + 1, 0 < lo 8 1 i ∧ 1 ≤ lo 4 1 i * √(sm i + 1 / 1000)
  --> B : ∀ w < 2, 0 ≤ lo (5 + w) (-1) nc ∧ ∀ i < nc, -lo (5 + w) (-1) i * (mK 0 (sm (i + 1)) + ↑w / lo 8 1 i * mK 1 (sm (i + 1))) ≤ 1 + ↑w
  have o0 x : 0<rp 8 PN x := by obtain ⟨i,h,a,b⟩ := cell (sq_nonneg ‖x-PN‖); rw [rpg (by simp)]; /-> i : ℕ;  h : i < nc + 1;  a : sm i ≤ ‖x - PN‖ ^ 2;  b : i < nc → ‖x - PN‖ ^ 2 ≤ sm (i + 1)  ⊢ 0 < gs 8 (‖x - PN‖ ^ 2) -/ linarith [lole a b 8 1,(A i h).1]
  refine ul (dV _ _) pW (prp _ _) (fun x => (Wl F x).1) WS (prp 8 PN).d.continuous o0 fun y => or_iff_not_imp_left.2 fun u0 => ?_
  --> y : Space;  u0 : ¬rp (5 + w) PN y ≤ 0
  --> ⊢ ∃ k, Slow k ∧ (∀ (x : Space), 1 + p ^ 2 * rp 8 PN x / rp 8 PN y ≤ WV (x - y) * k x) ∧ rp (5 + w) PN y * ip (k * VV 0 0) (VV 0 0) ≤ 1 + p ^ 2
  obtain ⟨i,h,a,b⟩ := cell (sq_nonneg ‖y-PN‖)
  --> i : ℕ;  h : i < nc + 1;  a : sm i ≤ ‖y - PN‖ ^ 2;  b : i < nc → ‖y - PN‖ ^ 2 ≤ sm (i + 1)
  have l := lole a b (5+w) (-1); have l8 := lole a b 8 1; have l0 := (A i h).1
  --> l : lo (5 + w) (-1) i ≤ -1 * gs (5 + w) (‖y - PN‖ ^ 2);  l8 : lo 8 1 i ≤ 1 * gs 8 (‖y - PN‖ ^ 2)
  --> l0 : 0 < lo 8 1 i
  rw [←rpg (by omega)] at l l8; rw [one_mul] at l8
  --> l : lo (5 + w) (-1) i ≤ -1 * rp (5 + w) PN y;  l8 : lo 8 1 i ≤ rp 8 PN y
  have hi : i<nc := by by_contra z; obtain rfl : i=nc := by omega
                       --> ⊢ False
                       linarith [(B w hw).1]
  have L0 w s : 0 < mL w s := by unfold mL; positivity
  have K w x : 1 ≤ WV (x-y)*kk (mL w (sm (i+1))) y x := by rw [kk,rp0]; /-> ⊢ 1 ≤ WV (x - y) * (((‖x - y‖ ^ 2 + 1 / 1000) / mL w (sm (i + 1)) + mL w (sm (i + 1))) / 2) -/ exact (Wl F _).2 _ (L0 _ _)
  have K0 w x := pos_of_mul_pos_right (one_pos.trans_le (K w x)) (Wl F _).1.le
  --> K0 : ∀ (w : ℕ) (x : Space), 0 < kk (mL w (sm (i + 1))) y x
  have m0 := mom_le F (w:=0) (by simp) (b hi); have m1 := mom_le F (w:=1) (by simp) (b hi)
  --> m0 : ip (rp (1 + 7 * 0) PN * VV 0 0) (kk (mL 0 (sm (i + 1))) y * VV 0 0) ≤ mK 0 (sm (i + 1))
  --> m1 : ip (rp (1 + 7 * 1) PN * VV 0 0) (kk (mL 1 (sm (i + 1))) y * VV 0 0) ≤ mK 1 (sm (i + 1))
  refine ⟨kk (mL 0 (sm (i+1))) y+(w/lo 8 1 i)•(kk (mL 1 (sm (i+1))) y*rp 8 PN),(pkk _ _).s.add ((Slow.const _).mul ((pkk _ _).s.mul (prp _ _).s)),fun x => ?_,?_⟩
  --> x : Space
  --> ⊢ 1 + p ^ 2 * rp 8 PN x / rp 8 PN y ≤ WV (x - y) * (kk (mL 0 (sm (i + 1))) y + (↑w / lo 8 1 i) • (kk (mL 1 (sm (i + 1))) y * rp 8 PN)) x
  · have := o0 x; rw [hp]; simp only [Pi.add_apply,Pi.smul_apply,Pi.mul_apply,smul_eq_mul]
    --> this : 0 < rp 8 PN x
    --> ⊢ 1 + ↑w * rp 8 PN x / rp 8 PN y ≤ WV (x - y) * (kk (mL 0 (sm (i + 1))) y x + ↑w / lo 8 1 i * (kk (mL 1 (sm (i + 1))) y x * rp 8 PN x))
    have z : w*rp 8 PN x/rp 8 PN y ≤ w*rp 8 PN x/lo 8 1 i := by gcongr
    linear_combination z+K 0 x+w*rp 8 PN x/lo 8 1 i*K 1 x
  --> ⊢ rp (5 + w) PN y * ip ((kk (mL 0 (sm (i + 1))) y + (↑w / lo 8 1 i) • (kk (mL 1 (sm (i + 1))) y * rp 8 PN)) * VV 0 0) (VV 0 0) ≤ 1 + p ^ 2
  rw [hp]; refine le_trans (mul_le_mul (by linarith) ?_ (ipw0 (fun x => ?_) _) (by linarith)) ((B w hw).2 i hi)
  --> ⊢ … ≤ mK 0 (sm (i + 1)) + ↑w / lo 8 1 i * mK 1 (sm (i + 1))
  · rw [add_mul,smul_mul_assoc,mul_assoc,ipA fp fp fp,ipS,ipm (kk _ _),ipm (kk _ _)]
    --> ⊢ ip (VV 0 0) (kk (mL 0 (sm (i + 1))) y * VV 0 0) + ↑w / lo 8 1 i * ip (rp 8 PN * VV 0 0) (kk (mL 1 (sm (i + 1))) y * VV 0 0) ≤ …
    simp only [Nat.reduceMul,Nat.reduceAdd,rp1,one_mul] at m0 m1; /-> m1 : ip (rp 8 PN * VV 0 0) (kk (mL 1 (sm (i + 1))) y * VV 0 0) ≤ mK 1 (sm (i + 1));  m0 : ip (VV 0 0) (kk (mL 0 (sm (i + 1))) y * VV 0 0) ≤ mK 0 (sm (i + 1)) -/ gcongr
  --> x : Space
  --> ⊢ 0 ≤ (kk (mL 0 (sm (i + 1))) y + (↑w / lo 8 1 i) • (kk (mL 1 (sm (i + 1))) y * rp 8 PN)) x
  · have := o0 x; have := K0 0 x; have := K0 1 x; simp only [Pi.add_apply,Pi.smul_apply,Pi.mul_apply,smul_eq_mul]; /-> this✝¹ : 0 < rp 8 PN x;  this✝ : 0 < kk (mL 0 (sm (i + 1))) y x;  this : 0 < kk (mL 1 (sm (i + 1))) y x  ⊢ 0 ≤ kk (mL 0 (sm (i + 1))) y x + ↑w / lo 8 1 i * (kk (mL 1 (sm (i + 1))) y x * rp 8 PN x) -/ positivity
theorem dualV {p:ℝ} (hp : p^2=1) (h : 0<du p) {v : Fn 2} (d : Dif v) (P : Par p v) : 2*(1/du p)*ip (tp (VV 0 1) (VV 0 2)) v^2 ≤ Vf WV 0 1 v v := by
  have R a b c e : ip (Vp (rp 0 0) 0 1*tp (VV 0 a) (VV 0 b)) (tp (VV 0 c) (VV 0 e))=rr2 a b c e := by
    let l (k) (f : F1) : F1 := rp (k/4) (Pt k)*f-rp (0/4) (Pt 0)*f-rp (4/4) (Pt 4)*f
    have E f g : Vp (rp 0 0) 0 1*tp f g=tp (rp (0/4) (Pt 0)*f) (rp (4/4) (Pt 4)*g)+tp (rp (4/4) (Pt 4)*f) (rp (0/4) (Pt 0)*g)-(1/2:ℝ)•(tp (l 1 f) (l 1 g)+tp (l 2 f) (l 2 g)+tp (l 3 f) (l 3 g)) := by
      ext x; simp [l,tp,Vp,rp0,rp1,n3,Pt,pt]; /-> x : Config 2  ⊢ (long) -/ ring
    have m := imom 0; simp only [Nat.reduceMul,Nat.reduceAdd,rp1,one_mul] at m
    --> m : ∀ (p a b : ℕ), ip (VV 0 a) (rp (p / 4) (Pt p) * VV 0 b) = mom 0 p a b
    rw [ipm,E]; simp only [l]; ipx; simp only [iptp]; ipx; simp only [m,rr2,dip,sum_range_succ,sum_range_zero,Nat.reduceAdd]; ring
  obtain ⟨-,bb,dd,bd⟩ := orth F
  --> bb : ip (VV 0 1) (VV 0 1) = 1;  dd : ip (VV 0 2) (VV 0 2) = 1;  bd : ip (VV 0 1) (VV 0 2) = 0
  have D := dual (u:=Sy p (tp (VV 0 1) (VV 0 2))) pW (fun x => (Wl F x).1) ((pkk 2 0).vp 0 1) (fun x => by simp only [Vp,kk,rp0,sub_zero]; exact (Wl F _).2 2 two_pos) fp d (ip (tp (VV 0 1) (VV 0 2)) v/du p)
  --> D : 2 * (ip (tp (VV 0 1) (VV 0 2)) v / du p) * ip (Sy p (tp (VV 0 1) (VV 0 2))) v ≤ Vf WV 0 1 v v + (ip (tp (VV 0 1) (VV 0 2)) v / du p) ^ 2 * ip (Vp (kk 2 0) 0 1 * Sy p (tp (VV 0 1) (VV 0 2))) (Sy p (tp (VV 0 1) (VV 0 2)))
  have e : ip (Vp (kk 2 0) 0 1*Sy p (tp (VV 0 1) (VV 0 2))) (Sy p (tp (VV 0 1) (VV 0 2)))=2*du p := by
    rw [show ∀ u,Vp (kk 2 0) 0 1*Sy p u=Sy p (Vp (kk 2 0) 0 1*u) from fun u => by rw [Sy,Sy,swV (by simp [kk,rp0,norm_sub_rev]),mul_add,mul_smul_comm],ipSy (parS (.inr hp)) fp fp,hp,show ∀ u : Fn 2,Vp (kk 2 0) 0 1*u=(1/4:ℝ)•(Vp (rp 0 0) 0 1*u)+(4001/4000:ℝ)•u from fun u => by ext; simp [Vp,kk]; ring,Sy,swtp]
    --> ⊢ (1 + 1) * ip ((1 / 4) • (Vp (rp 0 0) 0 1 * tp (VV 0 1) (VV 0 2)) + (4001 / 4000) • tp (VV 0 1) (VV 0 2)) (tp (VV 0 1) (VV 0 2) + p • tp (VV 0 2) (VV 0 1)) = 2 * du p
    ipx; simp only [R,iptp,bb,dd,bd,du]; /-> ⊢ (1 + 1) * (1 / 4 * rr2 1 2 1 2 + 4001 / 4000 * (1 * 1) + p * (1 / 4 * rr2 1 2 2 1 + 4001 / 4000 * (0 * ip (VV 0 2) (VV 0 1)))) = 2 * (((rr2 1 2 1 2 + p * rr2 1 2 2 1 + 1 / 1000) / 2 + 2) / 2) -/ ring
  rw [e,ipSy P fp d,hp] at D
  --> D : … * ((1 + 1) * ip (tp (VV 0 1) (VV 0 2)) v) ≤ Vf WV 0 1 v v + … * (2 * du p)
  refine le_of_eq_of_le ?_ (sub_le_iff_le_add.2 D); field_simp; /-> ⊢ ip (tp (VV 0 1) (VV 0 2)) v ^ 2 = ip (tp (VV 0 1) (VV 0 2)) v ^ 2 * (1 + 1 - 1) -/ ring
end LN
end
end

-- Module C3
def C3.Facts : Prop :=
  (∀ «i» : ℕ, «i» < ((Numerics.«nP») + (Numerics.«nct»)) → (((Numerics.«dpr» «i» (0 : ℕ)) = (0 : ℝ)) ∧ ((Numerics.«dpr» «i» (1 : ℕ)) = (0 : ℝ)))) ∧
  (∀ «j» : ℕ, «j» < (7 : ℕ) → (∀ «k» : ℕ, «k» < (5 : ℕ) → (((Numerics.«need» «j» «k») = (0 : ℕ)) ∨ (∀ «x» : ℕ, «x» < ((Numerics.«jN» «j» «k») + (Numerics.«nP»)) → ((0 : ℝ) < (Numerics.«jt» (0 : ℕ) «j» «k» «x»)))))) ∧
  True
section
noncomputable section
namespace LN
set_option maxHeartbeats 400000
open QM Function Finset Numerics Real
theorem ia0 (L i k) : 0 < ia L i k := by unfold ia; /-> ⊢ 0 < |dg L i k| + 1 / 100000000000000000000 -/ positivity
def gp0 (L i : ℕ) : GP := ⟨ia L i 0,qb L i,ia L i 2,dg L i 3,dg L i 4,ia0 _ _ _,ia0 _ _ _,by
  --> ⊢ qb L i * qb L i < ia L i 0 * ia L i 2
  have p := mul_pos (ia0 L i 0) (ia0 L i 2)
  --> p : 0 < ia L i 0 * ia L i 2
  rw [qb,mul_mul_mul_comm,mul_self_sqrt p.le,←pow_two]; refine mul_lt_of_lt_one_right p ?_
  --> ⊢ (dg L i 1 / (1 + |dg L i 1|)) ^ 2 < 1
  rw [div_pow,div_lt_one (by positivity)]; /-> ⊢ dg L i 1 ^ 2 < (1 + |dg L i 1|) ^ 2 -/ linarith [sq_abs (dg L i 1),abs_nonneg (dg L i 1)]⟩
def gP (L s i : ℕ) : GP := if s=0 then gp0 L i else (gp0 L i).fl
theorem gPe (L s i) : (gP L s i).a=qa L s i ∧ (gP L s i).b=qb L i ∧ (gP L s i).d=qa L (1-s) i ∧ (gP L s i).y=qy L s i ∧ (gP L s i).z=qy L (1-s) i := by
  cases s <;> simp [gP,gp0,GP.fl,qa,qy]
def EF (L s o : ℕ) : Fn 2 := lc (KK L) (fun i => dg L i 5) fun i => (gP L s i).op o
@[fun_prop] theorem dEF (L s o) : Dif (EF L s o) := dlc fun _ => GP.dop _ _
theorem igg (L s o M t O) : ip (EF L s o) (EF M t O)=gg L s o M t O := by rw [EF,EF,bI.lc2 (fun _ => GP.dop _ _) (fun _ => GP.dop _ _),gg]; /-> ⊢ ∑ i ∈ range (KK L), dg L i 5 * ∑ j ∈ range (KK M), dg M j 5 * ip ((gP L s i).op o) ((gP M t j).op O) = ∑ i ∈ range (KK L), dg L i 5 * ∑ l ∈ range (KK M), dg M l 5 * bil o (qa L s i) (qb L i) (qa L (1 - s) i) (qy L s i) (qy L (1 - s) i) O (qa M t l) (qb M l) (qa M (1 - t) l) (qy M t l) (qy M (1 - t) l) -/ simp only [GP.ipo,gPe]
theorem swlc (n x) (e : ℕ → Fn 2) : sw 0 1 (lc n x e)=lc n x fun i => sw 0 1 (e i) := by ext; /-> x✝ : Config 2  ⊢ sw 0 1 (lc n x e) x✝ = lc n x (fun i => sw 0 1 (e i)) x✝ -/ simp [sw,pm,lca]
theorem swEF {L o} (h : o<2 ∨ 4 ≤ o ∧ o≠5) : sw 0 1 (EF L 0 o)=EF L 1 o := by simp [EF,swlc,GP.swo _ h,gP]
theorem mlc (w : Fn 2) (n x e) : w*lc n x e=lc n x fun i => w*e i := by simp [lc,mul_sum]
theorem EF1 (L s) : EF L s 1=Vp WV 0 1*EF L s 0 := by simp only [EF,mlc,GP.op0,GP.op1]
theorem EF2 {o} (h : o=2 ∨ o=3) (L s) : EF L s o=at1 1 (rp (o+3) PN)*EF L s 0 := by simp only [EF,mlc,GP.op0,GP.op2 _ h]
theorem par2 (j) : par j=0 ∨ par j^2=1 := by unfold par; /-> ⊢ (if j % 4 = 1 then 0 else if j % 4 = 2 then -1 else 1) = 0 ∨ (if j % 4 = 1 then 0 else if j % 4 = 2 then -1 else 1) ^ 2 = 1 -/ split_ifs <;> simp
def FF (j k : ℕ) : Fn 2 := Sy (par j) (EF (2*j+k/2) 0 (ko j k))
@[fun_prop] theorem dFF (j k) : Dif (FF j k) := (dEF _ _ _).sy
theorem pFF (j k) : Par (par j) (FF j k) := parS (par2 j)
theorem FFe (j k) : FF j k=lc (ns j) (fun s => par j^s) fun s => EF (2*j+k/2) s (ko j k) := by
  by_cases h : j%4=1
  --> h : j % 4 = 1
  · simp [FF,Sy,lc,ns,par,h]
  --> h : ¬j % 4 = 1
  rw [FF,Sy,swEF (by unfold ko; split_ifs <;> omega)]; /-> ⊢ EF (2 * j + k / 2) 0 (ko j k) + par j • EF (2 * j + k / 2) 1 (ko j k) = … -/ simp [lc,ns,h,sum_range_succ]
theorem iFG {j J} (h : par j=par J) (k K) : ip (FF j k) (FF J K)=FG j k J K := by
  rw [FF,ipSy (h ▸ pFF J K) fp fp,FFe,bI.lc' (fun _ => dEF _ _ _) fp,FG]; /-> ⊢ (1 + par j ^ 2) * ∑ i ∈ range (ns J), par J ^ i * ip (EF (2 * j + k / 2) 0 (ko j k)) (EF (2 * J + K / 2) i (ko J K)) = (1 + par j ^ 2) * ∑ s ∈ range (ns J), par J ^ s * gg (2 * j + k / 2) 0 (ko j k) (2 * J + K / 2) s (ko J K) -/ simp only [igg]
theorem FF1 (j) : Vp WV 0 1*FF j 0=FF j 1 := by simp [FFe,mlc,ko,EF1]
theorem Act.lc {U a b l n x} {e k : ℕ → Fn 2} (u : Pot U) (d : ∀ i,Dif (e i)) (d' : ∀ i,Dif (k i)) (h : ∀ i,Act U a b l (e i) (k i)) : Act U a b l (LN.lc n x e) (LN.lc n x k) := fun G g => by
  --> ⊢ a * hf U 0 (LN.lc n x e) G + b * hf U 1 (LN.lc n x e) G + l * ip (LN.lc n x e) G = ip (LN.lc n x k) G
  refine (((((bH u 0).mul a).add ((bH u 1).mul b)).add (bI.mul l)).lc d g).trans ?_
  --> ⊢ ∑ i ∈ range n, x i * (a * hf U 0 (e i) G + b * hf U 1 (e i) G + l * ip (e i) G) = ip (LN.lc n x k) G
  rw [bI.lc d' g]; /-> ⊢ … = ∑ i ∈ range n, x i * ip (k i) G -/ simp only [h _ G g]
theorem aFF (j) : Act (UU (kU (4+j%4))) (k0 (4+j%4)) (k1 (4+j%4)) (kl (4+j%4)) (FF j 2) (FF j 3) := by
  rw [FFe,FFe]; refine .lc fp (fun _ => dEF _ _ _) (fun _ => dEF _ _ _) fun s => .lc fp (fun _ => GP.dop _ _) (fun _ => GP.dop _ _) fun i => ?_
  --> s i : ℕ
  --> ⊢ Act (UU (kU (4 + j % 4))) (k0 (4 + j % 4)) (k1 (4 + j % 4)) (kl (4 + j % 4)) ((gP (2 * j + 2 / 2) s i).op (ko j 2)) ((gP (2 * j + 3 / 2) s i).op (ko j 3))
  rw [show ko j 2=0 from rfl,GP.op0]; /-> ⊢ Act (UU (kU (4 + j % 4))) (k0 (4 + j % 4)) (k1 (4 + j % 4)) (kl (4 + j % 4)) (gP (2 * j + 2 / 2) s i).f … -/ exact GP.act _ (by omega)
def tg (e : ℕ → F1) (M : ℕ → ℕ → ℝ) : Fn 2 := lc nP (fun _ => 1) fun i => tp (e i) (lc nP (M i) pr)
theorem tga (e M x) : tg e M x=∑ i∈range nP,∑ l∈range nP,M i l*e i (x 0)*pr l (x 1) := by simp only [tg,lca,tp,mul_sum]; congr! 2; /-> x✝¹ : ℕ;  a✝¹ : x✝¹ ∈ range nP;  x✝ : ℕ;  a✝ : x✝ ∈ range nP  ⊢ 1 * (e x✝¹ (x 0) * (M x✝¹ x✝ * pr x✝ (x 1))) = M x✝¹ x✝ * e x✝¹ (x 0) * pr x✝ (x 1) -/ ring
theorem dtg {e} (d : ∀ i,Dif (e i)) (M) : Dif (tg e M) := dlc fun i => (d i).tp (dlc dp)
def TT (o q : ℕ) : Fn 2 := tg (eo o) (MM q)
@[fun_prop] theorem dTT (o q) : Dif (TT o q) := dtg (deo o) _
theorem iTG (o q O Q) : ip (TT o q) (TT O Q)=TG o q O Q := by
  rw [TT,TT,tg,tg,bI.lc2 (fun _ => (deo _ _).tp (dlc dp)) (fun _ => (deo _ _).tp (dlc dp)),TG]; /-> ⊢ ∑ i ∈ range nP, 1 * ∑ j ∈ range nP, 1 * ip (tp (eo o i) (lc nP (MM q i) pr)) (tp (eo O j) (lc nP (MM Q j) pr)) = ∑ i ∈ range nP, ∑ k ∈ range nP, Gp o i O k * ∑ l ∈ range nP, MM q i l * MS Q k l -/ simp only [one_mul,iptp,iGp,bI.lc2 dp dp,ipr,MS]
theorem tgA (A B : ℕ → ℕ → ℝ) : tg pr (fun i l => A i l+B i l)=tg pr A+tg pr B := by ext; /-> x✝ : Config 2  ⊢ tg pr (fun i l => A i l + B i l) x✝ = (tg pr A + tg pr B) x✝ -/ simp [tga,add_mul,sum_add_distrib]
theorem tgS (t:ℝ) (A : ℕ → ℕ → ℝ) : tg pr (fun i l => t*A i l)=t•tg pr A := by ext; /-> x✝ : Config 2  ⊢ tg pr (fun i l => t * A i l) x✝ = (t • tg pr A) x✝ -/ simp [tga,mul_sum,mul_assoc]
theorem tgO (x y : ℕ → ℝ) : tg pr (fun i l => x i*y l)=tp (lc nP x pr) (lc nP y pr) := by ext; simp only [tga,tp,lca,sum_mul_sum]; congr! 2; /-> x✝² : Config 2;  x✝¹ : ℕ;  a✝¹ : x✝¹ ∈ range nP;  x✝ : ℕ;  a✝ : x✝ ∈ range nP  ⊢ x x✝¹ * y x✝ * pr x✝¹ (x✝² 0) * pr x✝ (x✝² 1) = x x✝¹ * pr x✝¹ (x✝² 0) * (y x✝ * pr x✝ (x✝² 1)) -/ ring
theorem TTe (q) : TT 0 q=Sy (par q) (tg pr (WW q)) := by
  rw [TT,eo0]; unfold MM; rw [tgA,tgS,Sy]; congr 2; ext x; rw [sw2,tga,tga,sum_comm]; congr! 2; simp; /-> x : Config 2;  a✝¹ : x✝¹ ∈ range nP;  a✝ : x✝ ∈ range nP  ⊢ WW q x✝¹ x✝ * pr x✝ (x 0) * pr x✝¹ (x 1) = WW q x✝¹ x✝ * pr x✝¹ (x 1) * pr x✝ (x 0) -/ ring
theorem pTT (q) : Par (par q) (TT 0 q) := TTe q ▸ parS (par2 q)
theorem VP' {a} (h : a<3 ∨ 60 ≤ a) : lc nP (vv a) pr=VV 0 a := by rw [V0,ln,if_neg (by omega)]
theorem Zhe (j) : tg pr (Zh j)=tp (VV 0 0) (VV 0 (95+2*j))+tp (VV 0 (96+2*j)) (VV 0 0) := by unfold Zh; /-> ⊢ (tg pr fun i l => vv 0 i * vv (95 + 2 * j) l + vv (96 + 2 * j) i * vv 0 l) = … -/ rw [tgA,tgO,tgO,VP' (by omega),VP' (by omega),VP' (by omega)]
def Xi (j : ℕ) : F1 := (1+par j^2)•VV 0 (60+5*j+0)-VV 0 (60+5*j+1)
@[fun_prop] theorem dXi (j) : Dif (Xi j) := by unfold Xi; /-> ⊢ Dif ((1 + par j ^ 2) • VV 0 (60 + 5 * j + 0) - VV 0 (60 + 5 * j + 1)) -/ fun_prop
theorem Xie (j) : lc nP (xi j) pr=Xi j := by rw [Xi,←VP' (by omega),←VP' (by omega),show 60+5*j+1=61+5*j by omega]; /-> ⊢ lc nP (xi j) pr = (1 + par j ^ 2) • lc nP (vv (60 + 5 * j + 0)) pr - lc nP (vv (61 + 5 * j)) pr -/ simp [lc,xi,sub_smul,smul_sum,smul_smul]
theorem act7 : Act (UU 7) 1 1 (-pa 2) (TT 0 7) (Sy 1 (TT 6 7)) := by
  have k G (g : Dif G) : hf (UU 7) 0 (TT 0 7) G+(-pa 2/2)*ip (TT 0 7) G=ip (TT 6 7) G := by
    have d o i : Dif (tp (eo o i) (lc nP (MM 7 i) pr)) := (deo _ _).tp (dlc dp)
    refine (((bH (pUU 7) 0).add (bI.mul _)).lc (d 0) g).trans ?_
    --> ⊢ ∑ i ∈ range nP, 1 * (hf (UU 7) 0 (tp (eo 0 i) (lc nP (MM 7 i) pr)) G + -pa 2 / 2 * ip (tp (eo 0 i) (lc nP (MM 7 i) pr)) G) = ip (TT 6 7) G
    rw [TT,tg,bI.lc (d 6) g]; congr! 2 with i
    --> i : ℕ;  a✝ : i ∈ range nP  ⊢ … + … = ip (tp (eo 6 i) (lc nP (MM 7 i) pr)) G
    refine ((lH (pUU 7) 0 (d 0 i) g).add ((lI 0 (d 0 i).r g.r).mul _)).eq (lI 0 (d 6 i).r g.r) fun x => ?_
    --> x : Config 2
    --> ⊢ ((h1 (UU 7) (fun y => tp (eo 0 i) (lc nP (MM 7 i) pr) (update x 0 y)) fun y => G (update x 0 y)) + -pa 2 / 2 * ip (fun y => tp (eo 0 i) (lc nP (MM 7 i) pr) (update x 0 y)) fun y => G (update x 0 y)) = ip (fun y => tp (eo 6 i) (lc nP (MM 7 i) pr) (update x 0 y)) fun y => G (update x 0 y)
    have e (f h : F1) : (fun y => tp f h (update x 0 y))=h (x 1)•f := by ext; /-> x✝ : Space  ⊢ tp f h (update x 0 x✝) = (h (x 1) • f) x✝ -/ simp [tp,mul_comm]
    rw [e,e,(bH1 (pUU 7)).s,ipS,ipS,eo0,←actp (o:=6) (s:=1) (g.up x 0) (by simp) (by simp) rfl]; simp [oc]; /-> ⊢ (lc nP (MM 7 i) pr (x 1) * h1 (UU 7) (pr i) fun y => G (update x 0 y)) + -pa 2 / 2 * (lc nP (MM 7 i) pr (x 1) * ip (pr i) fun y => G (update x 0 y)) = lc nP (MM 7 i) pr (x 1) * ((h1 (UU 7) (pr i) fun y => G (update x 0 y)) + -pa 2 / 2 * ip (pr i) fun y => G (update x 0 y)) -/ ring
  have s : sw 0 1 (TT 0 7)=TT 0 7 := by simpa [Par,par] using pTT 7
  intro G g
  --> G : Config 2 → ℝ;  g : Dif G
  --> ⊢ 1 * hf (UU 7) 0 (TT 0 7) G + 1 * hf (UU 7) 1 (TT 0 7) G + -pa 2 * ip (TT 0 7) G = ip (Sy 1 (TT 6 7)) G
  rw [hsw,s,Sy,ipA fp fp g,ipS,ipsw,←k G g,←k _ g.sw,←ipsw,s]; /-> ⊢ 1 * hf (UU 7) 0 (TT 0 7) G + 1 * hf (UU 7) 0 (TT 0 7) (sw 0 1 G) + -pa 2 * ip (TT 0 7) G = hf (UU 7) 0 (TT 0 7) G + -pa 2 / 2 * ip (TT 0 7) G + 1 * (hf (UU 7) 0 (TT 0 7) (sw 0 1 G) + -pa 2 / 2 * ip (TT 0 7) G) -/ ring
theorem gint {a:ℝ} (h : 0<a) (w : Space) : ∫ x : Space,exp (-a*‖x‖^2+2*inner ℝ w x)=√(π/a)^3*exp (‖w‖^2/a) := by
  have e (x : Space) : -a*‖x‖^2+2*inner ℝ w x= -a*‖x-a⁻¹•w‖^2+‖w‖^2/a := by simp [n3,i3]; field_simp; /-> ⊢ a * (-(a * (x.ofLp 0 ^ 2 + x.ofLp 1 ^ 2 + x.ofLp 2 ^ 2)) + 2 * (x.ofLp 0 * w.ofLp 0 + x.ofLp 1 * w.ofLp 1 + x.ofLp 2 * w.ofLp 2)) = -((a * x.ofLp 0 - w.ofLp 0) ^ 2 + (a * x.ofLp 1 - w.ofLp 1) ^ 2 + (a * x.ofLp 2 - w.ofLp 2) ^ 2) + (w.ofLp 0 ^ 2 + w.ofLp 1 ^ 2 + w.ofLp 2 ^ 2) -/ ring
  simp only [e,exp_add]
  --> ⊢ ∫ (x : Space), rexp (-a * ‖x - a⁻¹ • w‖ ^ 2) * rexp (‖w‖ ^ 2 / a) = √(π / a) ^ 3 * rexp (‖w‖ ^ 2 / a)
  rw [integral_mul_const,integral_sub_right_eq_self (fun x : Space => exp (-a*‖x‖^2)),GaussianFourier.integral_rexp_neg_mul_sq_norm h,rpow_div_two_eq_sqrt _ (by positivity)]; /-> ⊢ √(π / a) ^ ↑(Module.finrank ℝ Space) * rexp (‖w‖ ^ 2 / a) = √(π / a) ^ 3 * rexp (‖w‖ ^ 2 / a) -/ simp
def ug (a p : ℝ) : F1 := fun x => exp (-a*‖x‖^2+2*inner ℝ (ax p) x)
theorem dug {a} (h : 0<a) (p) : Dif (ug a p) := by
  have : ug a p=exp (p^2/a)•fun x => exp (-a*‖x-ax (p/a)‖^2) := by ext x; simp only [ug,Pi.smul_apply,smul_eq_mul,←exp_add]; congr 1; simp [n3,i3,ax]; field_simp; /-> x : Space  ⊢ a * (-(a * (x.ofLp 0 ^ 2 + x.ofLp 1 ^ 2 + x.ofLp 2 ^ 2)) + x.ofLp 2 * 2 * p) = p ^ 2 + -(a ^ 2 * (x.ofLp 0 ^ 2 + x.ofLp 1 ^ 2) + (a * x.ofLp 2 - p) ^ 2) -/ ring
  rw [this]; /-> ⊢ Dif (rexp (p ^ 2 / a) • fun x => rexp (-a * ‖x - ax (p / a)‖ ^ 2)) -/ exact .smul _ ⟨.gaussian (Proper.id.sub_const _) h,(((differentiable_id.sub_const _).norm_sq ℝ).const_mul _).exp⟩
theorem iug {a b} (h : 0<a+b) (p q) : ip (ug a p) (ug b q)=√π^3*ov (a+b) (p+q) := by
  refine Eq.trans ?_ ((gint h (ax (p+q))).trans ?_)
  --> ⊢ ip (ug a p) (ug b q) = ∫ (x : Space), rexp (-(a + b) * ‖x‖ ^ 2 + 2 * inner ℝ (ax (p + q)) x)
  · unfold ip ug; congr 1; ext; rw [←exp_add]; congr 1; simp [i3,ax]; /-> x✝ : Space  ⊢ -(a * ‖x✝‖ ^ 2) + 2 * (p * x✝.ofLp 2) + (-(b * ‖x✝‖ ^ 2) + 2 * (q * x✝.ofLp 2)) = (-b + -a) * ‖x✝‖ ^ 2 + 2 * ((p + q) * x✝.ofLp 2) -/ ring
  --> ⊢ √(π / (a + b)) ^ 3 * rexp (‖ax (p + q)‖ ^ 2 / (a + b)) = √π ^ 3 * ov (a + b) (p + q)
  rw [sqrt_div pi_pos.le,div_pow,pow_succ (√(a+b)),sq_sqrt h.le,ov,show ‖ax (p+q)‖^2=(p+q)*(p+q) by simp [n3,ax]; ring]; /-> ⊢ √π ^ 3 / ((a + b) * √(a + b)) * rexp ((p + q) * (p + q) / (a + b)) = √π ^ 3 * (rexp ((p + q) * (p + q) / (a + b)) / ((a + b) * √(a + b))) -/ ring
def jm (g h : ℝ) : Fn 2 := fun x => exp (-g*‖x 0-x 1‖^2)*exp (-h*‖x 1-PN‖^2)
theorem pjm {g h} (a : 0 ≤ g) (b : 0 ≤ h) : Pot (jm g h) := ⟨(Tempered.gaussian fp a).mul (.gaussian fp b),((Differentiable.norm_sq ℝ fp).const_mul _).exp.mul ((Differentiable.norm_sq ℝ fp).const_mul _).exp⟩
theorem pte (G : GP) {g h e w} (a : 0 ≤ g) (b : 0<e) (z : Space) : ip (fun x => exp (-e*‖x-ax w‖^2)) (fun x => (jm g h*G.f : Fn 2) ![x,z])=pterm 2 G.a G.b G.d G.y G.z g h e w*ug (pterm 0 G.a G.b G.d G.y G.z g h e w) (pterm 1 G.a G.b G.d G.y G.z g h e w) z := by
  have A : 0<G.a+g+e := by linarith [G.a0]
  have k := congrArg (·*exp (-(G.d+g+h)*‖z‖^2+2*(G.b*G.y+G.d*G.z+h*zN)*z 2-(G.a*G.y^2+2*G.b*G.y*G.z+G.d*G.z^2+h*zN^2+e*w^2))) (gint A (ax (G.a*G.y+G.b*G.z+e*w)-(G.b-g)•z))
  simp only [←integral_mul_const] at k
  refine Eq.trans ?_ (k.trans ?_)
  --> ⊢ … = ∫ (a : Space), rexp (-(G.a + g + e) * ‖a‖ ^ 2 + 2 * inner ℝ (ax (G.a * G.y + G.b * G.z + e * w) - (G.b - g) • z) a) * rexp (-(G.d + g + h) * ‖z‖ ^ 2 + 2 * (G.b * G.y + G.d * G.z + h * zN) * z.ofLp 2 - (G.a * G.y ^ 2 + 2 * G.b * G.y * G.z + G.d * G.z ^ 2 + h * zN ^ 2 + e * w ^ 2))
  · unfold ip; congr 1; ext x; simp only [Pi.mul_apply,jm,G.fe,←exp_add]; congr 1; simp [n3,i3,←axN,ax]; ring
  --> ⊢ √(π / (G.a + g + e)) ^ 3 * rexp (‖ax (G.a * G.y + G.b * G.z + e * w) - (G.b - g) • z‖ ^ 2 / (G.a + g + e)) * rexp (-(G.d + g + h) * ‖z‖ ^ 2 + 2 * (G.b * G.y + G.d * G.z + h * zN) * z.ofLp 2 - (G.a * G.y ^ 2 + 2 * G.b * G.y * G.z + G.d * G.z ^ 2 + h * zN ^ 2 + e * w ^ 2)) = …
  simp only [pterm,ug,OfNat.ofNat_ne_zero,OfNat.ofNat_ne_one,one_ne_zero,if_true,if_false,mul_assoc (_^3),←exp_add]; congr 2; simp [n3,i3,ax]; ring
def JX (j k : ℕ) : Fn 2 := lc (ns j) (fun s => par j^s) fun s => EF (jL j k) (js k s) (jo j k)
@[fun_prop] theorem dJX (j k) : Dif (JX j k) := dlc fun _ => dEF _ _ _
theorem jg0 (o m) : 0 ≤ jg o m := by unfold jg; split_ifs; rfl; /-> h✝ : ¬o = 0  ⊢ 0 ≤ ga (o + 3) m -/ exact ga0 _ _
theorem opj (G : GP) {o} (h : o<4) : G.op o=lc (jn o) (jw o) fun m => jm (if o=1 then jg o m else 0) (if o=1 then 0 else jg o m)*G.f := by
  ext x; /-> x : Config 2  ⊢ G.op o x = lc (jn o) (jw o) (fun m => jm (if o = 1 then jg o m else 0) (if o = 1 then 0 else jg o m) * G.f) x -/ interval_cases o <;> simp [G.op0,G.op1,G.op2 (.inl rfl),G.op2 (.inr rfl),lca,jn,jw,jg,jm,Vp,WV,at1,rp,rad,gs,sum_mul,mul_assoc]
theorem tri' (n) (c : ℕ → ℝ) (M : ℕ → ℕ → ℝ) (h : ∀ a b,M a b=M b a) : ∑ a∈range n,c a*∑ b∈range n,c b*M a b=∑ a∈range n,c a*(2*(∑ b∈range a,c b*M a b)+c a*M a a) := by
  induction n with
  | zero => simp
  | succ n k =>
    rw [sum_range_succ _ n,sum_range_succ (fun a => c a*(2*_+_)),←k]
    simp only [sum_range_succ,mul_add,sum_add_distrib]
    have : ∑ a∈range n,c a*(c n*M a n)=c n*∑ b∈range n,c b*M n b := by rw [mul_sum]; refine sum_congr rfl fun a ha => ?_; rw [h a]; ring
    linarith
theorem nrR {c f : F1} {u : Fn 2} (d : Dif c) (n : ip c c=1) (a : Dif f) (b : Dif u) : nr (R 0 c f u) ≤ nr f*nr u := by
  rw [nr,nr,nr,←sqrt_mul (ip0 _),←adj a d (d.R a b) b,RR,n,one_smul]
  --> ⊢ √(ip (R 0 f f u) u) ≤ √(ip f f * ip u u)
  exact sqrt_le_sqrt ((lR 0 a b).le ((lI 0 b.r b.r).mul _) fun x => cs a (b.up x 0))
theorem JX0 (j) : JX j 0=FF j 1 := (FFe j 1).symm
theorem JX2 (j) : JX j 2=FF j 0 := (FFe j 0).symm
theorem JX3 (j) : JX j 3=FF j 2 := (FFe j 2).symm
theorem JX1 (j) : JX j 1=at1 1 (rp (jo j 1+3) PN)*FF j 0 := by
  rw [FFe,mlc,JX]; congr 1; funext s; /-> s : ℕ  ⊢ EF (jL j 1) (js 1 s) (jo j 1) = at1 1 (rp (jo j 1 + 3) PN) * EF (2 * j + 0 / 2) s (ko j 0) -/ exact EF2 (by by_cases h : j%4=1 <;> simp [jo,h]) _ _
theorem JX4 (j) : JX j 4=sw 0 1 (FF j 2) := by
  rw [FFe,swlc,JX]; congr 1; funext s; change EF (2*j+1) (1-s) 0=sw 0 1 (EF (2*j+1) s 0)
  --> s : ℕ
  simp only [EF,swlc,GP.op0,GP.swf]; /-> ⊢ (lc (KK (2 * j + 1)) (fun i => dg (2 * j + 1) i 5) fun i => (gP (2 * j + 1) (1 - s) i).f) = lc (KK (2 * j + 1)) (fun i => dg (2 * j + 1) i 5) fun i => (gP (2 * j + 1) s i).fl.f -/ cases s <;> simp [gP,GP.fl]
theorem epsE (j) {k} (h : k<5) : eps j k=ep j k := by interval_cases k <;> simp [eps,ep0,ep1,ep2,ep3,ep4]
theorem MOe (x j k i l) : MO x j k i l=x*OG j k i l := by unfold MO OC; /-> ⊢ (if mask j k i l = 0 then if x = 0 then 0 else x * OG j k i l else x * if mask j k i l = 0 then 0 else OG j k i l) = x * OG j k i l -/ split_ifs <;> simp [*]
variable (F : C3.Facts)
include F
theorem prax {i} (h : i<nP+nct) : pr i=fun x => exp (-ex i*‖x-ax (dpr i 2)‖^2) := by unfold pr; /-> ⊢ (fun x => rexp (-ex i * ‖x - Pt (i + 5)‖ ^ 2)) = fun x => rexp (-ex i * ‖x - ax (dpr i 2)‖ ^ 2) -/ simp only [Pt,pt5,F.1 i h,ax]
theorem iFT {j q} (h : par j=par q) (k) : ip (FF j k) (TT 0 q)=FT j k q := by
  rw [FF,ipSy (h ▸ pTT q) fp fp,FT,TT,eo0,tg,bI.lc' (fun _ => (dp _).tp (dlc dp)) fp]; congr 1; refine sum_congr rfl fun i hi => ?_
  --> i : ℕ;  hi : i ∈ range nP
  --> ⊢ 1 * ip (EF (2 * j + k / 2) 0 (ko j k)) (tp (pr i) (lc nP (MM q i) pr)) = ∑ l ∈ range nP, MO (MM q i l) j k i l
  rw [one_mul,show tp (pr i) (lc nP (MM q i) pr)=lc nP (MM q i) (fun l => tp (pr i) (pr l)) by ext; simp [tp,lca,mul_sum,mul_left_comm],bI.lc' (fun _ => (dp _).tp (dp _)) fp]
  --> ⊢ ∑ i_1 ∈ range nP, MM q i i_1 * ip (EF (2 * j + k / 2) 0 (ko j k)) (tp (pr i) (pr i_1)) = …
  refine sum_congr rfl fun l hl => ?_; rw [mem_range] at hi hl
  --> hi : i < nP;  l : ℕ;  hl : l < nP
  --> ⊢ MM q i l * ip (EF (2 * j + k / 2) 0 (ko j k)) (tp (pr i) (pr l)) = MO (MM q i l) j k i l
  have e : tp (pr i) (pr l)=GP.op ⟨ex i,0,ex l,dpr i 2,dpr l 2,ex0 i,ex0 l,by simpa using mul_pos (ex0 i) (ex0 l)⟩ 0 := by
    ext x; rw [GP.op0,GP.fe,prax F (by omega),prax F (by omega),tp,←exp_add]; congr 1; ring
  rw [MOe,e,EF,bI.lc (fun _ => GP.dop _ _) (GP.dop _ _)]; /-> ⊢ MM q i l * ∑ i_1 ∈ range (KK (2 * j + k / 2)), dg (2 * j + k / 2) i_1 5 * ip ((gP (2 * j + k / 2) 0 i_1).op (ko j k)) ({ a := ex i, b := 0, d := ex l, y := dpr i 2, z := dpr l 2, a0 := ⋯, d0 := ⋯, dt := ⋯ }.op 0) = MM q i l * OG j k i l -/ simp only [GP.ipo,gPe,OG,Nat.sub_zero]
theorem iRG {j J} (h : par j=par J) : ip (FF j 1+FF j 3+TT 0 j) (FF J 1+FF J 3+TT 0 J)=RG j J := by
  ipx; rw [ipc (FF j 3) (FF J 1),ipc (TT 0 j) (FF _ _),ipc (TT 0 j) (FF _ _)]
  --> ⊢ ip (FF j 1) (FF J 1) + ip (FF J 1) (FF j 3) + ip (FF J 1) (TT 0 j) + (ip (FF j 1) (FF J 3) + ip (FF j 3) (FF J 3) + ip (FF J 3) (TT 0 j)) + (ip (FF j 1) (TT 0 J) + ip (FF j 3) (TT 0 J) + ip (TT 0 j) (TT 0 J)) = RG j J
  simp only [iFG h,iFG h.symm,iFT F h,iFT F h.symm,iTG,RG]; /-> ⊢ FG j 1 J 1 + FG J 1 j 3 + FT J 1 j + (FG j 1 J 3 + FG j 3 J 3 + FT J 3 j) + (FT j 1 J + FT j 3 J + TG 0 j 0 J) = FG j 1 J 1 + FG j 1 J 3 + FG J 1 j 3 + FG j 3 J 3 + FT j 1 J + FT j 3 J + FT J 1 j + FT J 3 j + TG 0 j 0 J -/ ring
theorem job (F2 : C2.Facts) (j k) (h : j<7 ∧ k<5 ∧ need j k≠0) : Ap (VV 0 0) (JX j k) (VV 0 (60+5*j+k)) (eps j k) := by
  have P := (F.2.1 j h.1 k h.2.1).resolve_left h.2.2
  --> P : ∀ x < jN j k + nP, 0 < jt 0 j k x
  have n := (orth F2).1
  --> n : ip (VV 0 0) (VV 0 0) = 1
  let c := lc nct ct fun n => pr (ni n)
  have dc : Dif c := dlc fun _ => dp _
  have ce : nr (VV 0 0-c)=cerr := by
    rw [nr,bI.sq2 fp dc,iV,bI.lc2 (fun _ => dp _) (fun _ => dp _),bI.lc (fun _ => dp _) fp,cerr]
    --> ⊢ √(GV 0 0 0 0 - 2 * ∑ i ∈ range nct, ct i * ip (pr (ni i)) (VV 0 0) + ∑ i ∈ range nct, ct i * ∑ j ∈ range nct, ct j * ip (pr (ni i)) (pr (ni j))) = √(GV 0 0 0 0 - 2 * ∑ n ∈ range nct, ct n * GH 0 (ni n) 0 0 + ∑ n ∈ range nct, ct n * ∑ m ∈ range nct, ct m * G0 0 (ni n) 0 (ni m))
    simp only [ipr,GH,←iGp,eo0,V0,bI.lc' dp (dp _)]
  have xn : nr (JX j k)=√(xn2 j k) := by rw [nr,JX,bI.lc2 (fun _ => dEF _ _ _) (fun _ => dEF _ _ _),xn2]; /-> ⊢ √(∑ i ∈ range (ns j), par j ^ i * ∑ j_1 ∈ range (ns j), par j ^ j_1 * ip (EF (jL j k) (js k i) (jo j k)) (EF (jL j k) (js k j_1) (jo j k))) = √(∑ s ∈ range (ns j), par j ^ s * ∑ t ∈ range (ns j), par j ^ t * gg (jL j k) (js k s) (jo j k) (jL j k) (js k t) (jo j k)) -/ simp only [igg]
  let y : F1 := ∑ x∈range (jN j k+nP),jt 2 j k x•ug (jt 0 j k x) (jt 1 j k x)
  have d x (hx : x∈range (jN j k+nP)) := dug (P x (mem_range.1 hx)) (jt 1 j k x)
  --> d : ∀ x ∈ range (jN j k + nP), Dif (ug (jt 0 j k x) (jt 1 j k x))
  have dy : Dif y := .sum _ fun x hx => (d x hx).smul _
  have ny : nr y=√(pn2 j k) := by
    rw [nr]; congr 1; simp only [pn2]
    --> ⊢ ip y y = √π ^ 3 * ∑ x ∈ range (jN j k + nP), jt 2 j k x * (2 * ∑ x_1 ∈ range x, jt 2 j k x_1 * ov (jt 0 j k x + jt 0 j k x_1) (jt 1 j k x + jt 1 j k x_1) + jt 2 j k x * ov (jt 0 j k x + jt 0 j k x) (jt 1 j k x + jt 1 j k x))
    rw [←tri' _ _ (fun x y => ov (jt 0 j k x+jt 0 j k y) (jt 1 j k x+jt 1 j k y)) (fun _ _ => by congr 1 <;> ring),ipSum _ (fun x hx => (d x hx).smul _) dy,mul_sum]; refine sum_congr rfl fun a ha => ?_
    --> a : ℕ;  ha : a ∈ range (jN j k + nP)
    --> ⊢ ip (jt 2 j k a • ug (jt 0 j k a) (jt 1 j k a)) y = √π ^ 3 * (jt 2 j k a * ∑ b ∈ range (jN j k + nP), jt 2 j k b * ov (jt 0 j k a + jt 0 j k b) (jt 1 j k a + jt 1 j k b))
    rw [ipS,ipSum' _ (fun x hx => (d x hx).smul _) (d a ha)]; simp only [mul_sum]; refine sum_congr rfl fun b hb => ?_
    --> b : ℕ;  hb : b ∈ range (jN j k + nP)
    --> ⊢ jt 2 j k a * ip (ug (jt 0 j k a) (jt 1 j k a)) (jt 2 j k b • ug (jt 0 j k b) (jt 1 j k b)) = √π ^ 3 * (jt 2 j k a * (jt 2 j k b * …))
    rw [ipS',iug (add_pos (P a (mem_range.1 ha)) (P b (mem_range.1 hb)))]; /-> ⊢ jt 2 j k a * (jt 2 j k b * (√π ^ 3 * …)) = √π ^ 3 * (jt 2 j k a * (jt 2 j k b * ov (jt 0 j k a + jt 0 j k b) (jt 1 j k a + jt 1 j k b))) -/ ring
  have ey z : y z=ip c (fun x => JX j k ![x,z])-VV 0 (60+5*j+k) z := by
    simp only [y,Finset.sum_apply,Pi.smul_apply,smul_eq_mul]; rw [sum_range_add,sub_eq_add_neg]; congr 1
    swap
    --> ⊢ ∑ x ∈ range nP, jt 2 j k (jN j k + x) * ug (jt 0 j k (jN j k + x)) (jt 1 j k (jN j k + x)) z = -VV 0 (60 + 5 * j + k) z
    · rw [←VP' (by omega),lca,←sum_neg_distrib]; refine sum_congr rfl fun i hi => ?_
      --> i : ℕ;  hi : i ∈ range nP
      --> ⊢ jt 2 j k (jN j k + i) * ug (jt 0 j k (jN j k + i)) (jt 1 j k (jN j k + i)) z = -(vv (60 + 5 * j + k) i * pr i z)
      rw [prax F (by simp at hi; omega)]; simp [jt,yterm,ug,mul_assoc,←exp_add,n3,i3,ax]; left; /-> ⊢ -(ex i * dpr i 2 ^ 2) + (-(ex i * (z.ofLp 0 ^ 2 + z.ofLp 1 ^ 2 + z.ofLp 2 ^ 2)) + 2 * (ex i * (dpr i 2 * z.ofLp 2))) = -(ex i * (z.ofLp 0 ^ 2 + z.ofLp 1 ^ 2 + (z.ofLp 2 - dpr i 2) ^ 2)) -/ ring
    --> ⊢ ∑ x ∈ range (jN j k), jt 2 j k x * ug (jt 0 j k x) (jt 1 j k x) z = ip c fun x => JX j k ![x, z]
    have D {u : Fn 2} (d : Dif u) : Dif fun x => u ![x,z] := by simpa [up0] using d.up ![0,z] 0
    have L {n w} {e : ℕ → Fn 2} (d : ∀ i,Dif (e i)) : ip c (fun x => lc n w e ![x,z])=∑ i∈range n,w i*ip c fun x => e i ![x,z] := by rw [←bI.lc' (fun i => D (d i)) dc]; congr 1; ext; /-> ⊢ lc n w e ![x✝, z] = lc n w (fun i x => e i ![x, z]) x✝ -/ simp [lca]
    let T s i m n := jterm 2 j k s i m n*ug (jterm 0 j k s i m n) (jterm 1 j k s i m n) z
    trans ∑ s∈range (ns j),∑ i∈range (KK (jL j k)),∑ m∈range (jn (jo j k)),∑ n∈range nct,T s i m n
    --> ⊢ … = ∑ s ∈ range (ns j), ∑ i ∈ range (KK (jL j k)), ∑ m ∈ range (jn (jo j k)), ∑ n ∈ range nct, T s i m n
    · rw [←sum_range_div_mod,←sum_range_div_mod,←sum_range_div_mod]; /-> ⊢ … = ∑ p ∈ range (ns j * KK (jL j k) * jn (jo j k) * nct), T (p / nct / jn (jo j k) / KK (jL j k)) (p / nct / jn (jo j k) % KK (jL j k)) (p / nct % jn (jo j k)) (p % nct) -/ exact sum_congr rfl fun x hx => by simp only [jt,if_pos (show x < jN j k from mem_range.1 hx),T]
    --> ⊢ ∑ s ∈ range (ns j), ∑ i ∈ range (KK (jL j k)), ∑ m ∈ range (jn (jo j k)), ∑ n ∈ range nct, T s i m n = ip c fun x => JX j k ![x, z]
    rw [JX,L fun _ => dEF _ _ _]; refine sum_congr rfl fun s _ => ?_
    --> s : ℕ;  x✝ : s ∈ range (ns j)  ⊢ … = par j ^ s * ip c fun x => EF (jL j k) (js k s) (jo j k) ![x, z]
    rw [EF,L fun _ => GP.dop _ _,mul_sum]; refine sum_congr rfl fun i _ => ?_
    --> i : ℕ;  x✝ : i ∈ range (KK (jL j k))
    --> ⊢ … = par j ^ s * (dg (jL j k) i 5 * ip c fun x => (gP (jL j k) (js k s) i).op (jo j k) ![x, z])
    have g0 m := ite_nonneg (p:=jo j k=1) (jg0 (jo j k) m) le_rfl
    --> g0 : ∀ (m : ℕ), 0 ≤ if jo j k = 1 then jg (jo j k) m else 0
    have dd m := (gP (jL j k) (js k s) i).dif.pot (pjm (g0 m) (ite_nonneg (p:=jo j k=1) le_rfl (jg0 (jo j k) m)))
    --> dd : ∀ (m : ℕ), Dif (jm (if jo j k = 1 then jg (jo j k) m else 0) (if jo j k = 1 then 0 else jg (jo j k) m) * (gP (jL j k) (js k s) i).f)
    rw [opj _ (by unfold jo; split_ifs <;> omega),L dd]; simp only [mul_sum]; refine sum_congr rfl fun m _ => ?_
    --> m : ℕ;  x✝ : m ∈ range (jn (jo j k))
    --> ⊢ ∑ n ∈ range nct, T s i m n = par j ^ s * (dg (jL j k) i 5 * (jw (jo j k) m * ip c fun x => (jm (if jo j k = 1 then jg (jo j k) m else 0) (if jo j k = 1 then 0 else jg (jo j k) m) * (gP (jL j k) (js k s) i).f) ![x, z]))
    rw [bI.lc (fun _ => dp _) (D (dd m))]; simp only [mul_sum]; refine sum_congr rfl fun n hn => ?_
    --> n : ℕ;  hn : n ∈ range nct
    --> ⊢ T s i m n = par j ^ s * (dg (jL j k) i 5 * (jw (jo j k) m * (ct n * ip (pr (ni n)) …)))
    rw [prax F (by simpa [ni] using hn),pte _ (g0 m) (ex0 _)]; simp [T,jterm,gPe,mul_assoc]
  clear_value y c
  have e : R 0 (VV 0 0) (VV 0 0) (JX j k)-tp (VV 0 0) (VV 0 (60+5*j+k))=tp (VV 0 0) y+R 0 (VV 0 0) (VV 0 0-c) (JX j k) := by
    ext x; have := ipB (dV 0 0) dc ((dJX j k).up x 0)
    --> x : Config 2
    --> this : (ip (VV 0 0 - c) fun y => JX j k (update x 0 y)) = (ip (VV 0 0) fun y => JX j k (update x 0 y)) - ip c fun y => JX j k (update x 0 y)
    --> ⊢ (R 0 (VV 0 0) (VV 0 0) (JX j k) - tp (VV 0 0) (VV 0 (60 + 5 * j + k))) x = (tp (VV 0 0) y + R 0 (VV 0 0) (VV 0 0 - c) (JX j k)) x
    simp only [ip,up0,Pi.sub_apply] at this; simp only [Pi.sub_apply,Pi.add_apply,R,tp,ey,up0,this,ip]; ring
  rw [Ap,e,epsE j h.2.1,ep,if_neg h.2.2,←ce,←xn,←ny]
  --> ⊢ nr (tp (VV 0 0) y + R 0 (VV 0 0) (VV 0 0 - c) (JX j k)) ≤ nr y + nr (VV 0 0 - c) * nr (JX j k)
  exact (nrA fp fp).trans (add_le_add (by rw [nrt]; simp [nr,n]) (nrR fp n fp fp))
end LN
end
end

-- Module C4
def C4.Facts : Prop :=
  (∀ «j» : ℕ, «j» < (7 : ℕ) → ((0 : ℝ) < ((Numerics.«aa» «j»)))) ∧
  (((0 : ℝ) ≤ (Numerics.«pa» (0 : ℕ))) ∧ (((Numerics.«pa» (0 : ℕ)) ≤ (1 : ℝ)) ∧ (((0 : ℝ) < (Numerics.«pa» (12 : ℕ))) ∧ (((0 : ℝ) < (Numerics.«pa» (13 : ℕ))) ∧ (((0 : ℝ) < Numerics.«gq») ∧ (((0 : ℝ) < Numerics.«DD») ∧ ((0 : ℝ) < (Numerics.«g0»)))))))) ∧
  (((0 : ℝ) < Numerics.«gp») ∧ (((((11 : ℝ) / (10 : ℝ)) * (Numerics.«pa» (8 : ℕ))) ≤ ((1 : ℝ) / (Numerics.«du» (1 : ℝ)))) ∧ (((0 : ℝ) < ((Numerics.«FT» (3 : ℕ) (2 : ℕ) (12 : ℕ)) + (Numerics.«TG» (0 : ℕ) (7 : ℕ) (0 : ℕ) (12 : ℕ)))) ∧ (((max (0 : ℝ) ((Numerics.«pa» (8 : ℕ)) - ((1 : ℝ) / (Numerics.«du» (-(1 : ℝ)))))) ≤ Numerics.«gp») ∧ (((0 : ℝ) ≤ Numerics.«mA») ∧ ((0 : ℝ) ≤ Numerics.«mC»)))))) ∧
  True
section
noncomputable section
namespace LN
set_option maxHeartbeats 400000
open QM Function Finset Numerics Real
attribute [local irreducible] ip hf VV FF TT GV FG TG FT RG eps
theorem hZ {j} (h : j<7 ∧ j≠3) : ∃ y y',Dif y ∧ Dif y' ∧ TT 0 j=tp (VV 0 0) y+tp y' (VV 0 0) := by
  refine ⟨VV 0 (95+2*j)+par j•VV 0 (96+2*j),VV 0 (96+2*j)+par j•VV 0 (95+2*j),fp,fp,?_⟩
  --> ⊢ TT 0 j = tp (VV 0 0) (VV 0 (95 + 2 * j) + par j • VV 0 (96 + 2 * j)) + tp (VV 0 (96 + 2 * j) + par j • VV 0 (95 + 2 * j)) (VV 0 0)
  rw [TTe,show WW j=Zh j by ext; simp [WW,h],Zhe,Sy,swA,swtp,swtp]; ext; simp [tp]; /-> x✝ : Config 2  ⊢ VV 0 0 (x✝ 0) * VV 0 (95 + 2 * j) (x✝ 1) + VV 0 (96 + 2 * j) (x✝ 0) * VV 0 0 (x✝ 1) + (par j * (VV 0 (95 + 2 * j) (x✝ 0) * VV 0 0 (x✝ 1)) + par j * (VV 0 0 (x✝ 0) * VV 0 (96 + 2 * j) (x✝ 1))) = VV 0 0 (x✝ 0) * (VV 0 (95 + 2 * j) (x✝ 1) + par j * VV 0 (96 + 2 * j) (x✝ 1)) + (VV 0 (96 + 2 * j) (x✝ 0) + par j * VV 0 (95 + 2 * j) (x✝ 0)) * VV 0 0 (x✝ 1) -/ ring
def cert (j r : ℕ) (h : j<7 ∧ j%4=r ∧ r<3) : Cert (UU 2) (VV 0 0) (par r) (k0 (4+r)) (k1 (4+r)) (pa 1) :=
  ⟨FF j 0,FF j 2,FF j 3,TT 0 j,fp,fp,fp,fp,by simpa [←h.2.1,par] using pFF j 0,by have := aFF j; rwa [h.2.1,kU,kl,if_neg (by omega),if_neg (by omega)] at this,hZ (by omega)⟩
def ld (r : ℕ) : LD := ⟨rp (4+r) PN,Xi r,Xi (r+4),aa r,aa (r+4),xe r+xe (r+4),fp,fp,fp⟩
theorem TTs {q} (a) (h : q=11+a ∧ a<2) : TT 0 q=(2:ℝ)•tp (VV 0 a) (VV 0 a) := by
  have : WW q=(fun i l => vv a i*vv a l) ∧ par q=1 := by obtain ⟨rfl,h⟩ := h; /-> h : a < 2  ⊢ (WW (11 + a) = fun i l => vv a i * vv a l) ∧ par (11 + a) = 1 -/ interval_cases a <;> exact ⟨rfl,rfl⟩
  rw [TTe,this.1,this.2,tgO,VP' (by omega),Sy,swtp]; /-> ⊢ tp (VV 0 a) (VV 0 a) + 1 • tp (VV 0 a) (VV 0 a) = 2 • tp (VV 0 a) (VV 0 a) -/ module
theorem par1 {u : Fn 2} (h : Par 1 u) : sw 0 1 u=u := by simpa [Par] using h
theorem nrV (j k) : nr (VV 0 (60+5*j+k))=yn j k := by rw [nr,iV,yn]
variable (F2 : C2.Facts) (F3 : C3.Facts)
include F2 F3
theorem cvr (r) (h : r=1 ∨ r=2) (a0 : 0 ≤ k0 (4+r)) (b0 : 0 ≤ k1 (4+r)) (g0 : 0<pa (11+r)) : CV (UU 2) (VV 0 0) WV (ld r) (par r) (k0 (4+r)) (k1 (4+r)) (pa (11+r)-(k0 (4+r)+k1 (4+r))*pa 1) (0:Fin 2) 1 := by
  have n := (orth F2).1; have m0 := F2.2.2.2.2.2.1.1
  --> n : ip (VV 0 0) (VV 0 0) = 1;  m0 : 0 ≤ pa 6
  have J {j} (a : j<7 ∧ j%4=r ∧ r<3) k (b : k<5) := job F3 F2 j k ⟨a.1,b,by rw [need,if_neg (by omega)]; /-> j : ℕ;  a : j < 7 ∧ j % 4 = r ∧ r < 3;  k : ℕ;  b : k < 5  ⊢ 1 ≠ 0 -/ simp⟩
  --> J : ∀ {j : ℕ}, j < 7 ∧ j % 4 = r ∧ r < 3 → ∀ k < 5, Ap (VV 0 0) (JX j k) (VV 0 (60 + 5 * j + k)) (eps j k)
  have P {j} (a : j<7 ∧ j%4=r ∧ r<3) : par j=par r := by simp [←a.2.1,par]
  have U {j} (a : j<7 ∧ j%4=r ∧ r<3) : JX j 1=at1 1 (rp (4+r) PN)*FF j 0 := by rw [JX1,jo,a.2.1]; /-> ⊢ at1 1 (rp ((if 1 = 0 then 1 else if 1 = 1 then if r = 1 then 2 else 3 else 0) + 3) PN) * FF j 0 = at1 1 (rp (4 + r) PN) * FF j 0 -/ rcases h with rfl|rfl <;> rfl
  have A {j i} a b : |AA WV (rp (4+r) PN) (pa 6) (pa (11+r)) (cert j r a) (cert i r b)-Am j i (RG j i)| ≤ Ae j i := by
    have e k l (x : k<5) (y : l<5) : |ip (R 0 (VV 0 0) (VV 0 0) (JX j k)) (JX i l)-ym j k i l| ≤ ye j k i l := by
      have := (J a k x).ip (J b l y) fp n fp fp fp fp; /-> this : |ip (R 0 (VV 0 0) (VV 0 0) (JX j k)) (JX i l) - ip (VV 0 (60 + 5 * j + k)) (VV 0 (60 + 5 * i + l))| ≤ eps j k * (nr (VV 0 (60 + 5 * i + l)) + eps i l) + nr (VV 0 (60 + 5 * j + k)) * eps i l -/ rwa [iV,nrV,nrV] at this
    have x := abs_le.1 (e 1 2 (by simp) (by simp)); have y := abs_le.1 (e 3 3 (by simp) (by simp)); have z := abs_le.1 (e 4 4 (by simp) (by simp))
    --> x : -ye j 1 i 2 ≤ ip (R 0 (VV 0 0) (VV 0 0) (JX j 1)) (JX i 2) - ym j 1 i 2 ∧ ip (R 0 (VV 0 0) (VV 0 0) (JX j 1)) (JX i 2) - ym j 1 i 2 ≤ ye j 1 i 2
    --> y : -ye j 3 i 3 ≤ ip (R 0 (VV 0 0) (VV 0 0) (JX j 3)) (JX i 3) - ym j 3 i 3 ∧ ip (R 0 (VV 0 0) (VV 0 0) (JX j 3)) (JX i 3) - ym j 3 i 3 ≤ ye j 3 i 3
    --> z : -ye j 4 i 4 ≤ ip (R 0 (VV 0 0) (VV 0 0) (JX j 4)) (JX i 4) - ym j 4 i 4 ∧ ip (R 0 (VV 0 0) (VV 0 0) (JX j 4)) (JX i 4) - ym j 4 i 4 ≤ ye j 4 i 4
    have p := (P a).trans (P b).symm
    --> p : par j = par i
    simp only [U a,JX2,JX3,JX4] at x y z
    --> x : -ye j 1 i 2 ≤ ip (R 0 (VV 0 0) (VV 0 0) (at1 1 (rp (4 + r) PN) * FF j 0)) (FF i 0) - ym j 1 i 2 ∧ ip (R 0 (VV 0 0) (VV 0 0) (at1 1 (rp (4 + r) PN) * FF j 0)) (FF i 0) - ym j 1 i 2 ≤ ye j 1 i 2
    --> y : -ye j 3 i 3 ≤ ip (R 0 (VV 0 0) (VV 0 0) (FF j 2)) (FF i 2) - ym j 3 i 3 ∧ ip (R 0 (VV 0 0) (VV 0 0) (FF j 2)) (FF i 2) - ym j 3 i 3 ≤ ye j 3 i 3
    --> z : -ye j 4 i 4 ≤ ip (R 0 (VV 0 0) (VV 0 0) (sw 0 1 (FF j 2))) (sw 0 1 (FF i 2)) - ym j 4 i 4 ∧ ip (R 0 (VV 0 0) (VV 0 0) (sw 0 1 (FF j 2))) (sw 0 1 (FF i 2)) - ym j 4 i 4 ≤ ye j 4 i 4
    simp only [AA,cert,FF1,iRG F3 p,iFG p,Am,Ae,a.2.1]
    refine abs_le.2 ⟨?_,?_⟩
    · linear_combination x.2+pa 6*(k0 (4+r)*y.1+k1 (4+r)*z.1)
    · linear_combination x.1+pa 6*(k0 (4+r)*y.2+k1 (4+r)*z.2)
  have X {j} (a : j<7 ∧ j%4=r ∧ r<3) : Ap (VV 0 0) ((1+par r^2)•(Vp WV 0 1*FF j 0)-at1 1 (rp (4+r) PN)*FF j 0) (Xi j) (xe j) := by
    have k := nrA (f:=(1+par j^2)•(R 0 (VV 0 0) (VV 0 0) (JX j 0)-tp (VV 0 0) (VV 0 (60+5*j+0)))) (g:=(-1:ℝ)•(R 0 (VV 0 0) (VV 0 0) (JX j 1)-tp (VV 0 0) (VV 0 (60+5*j+1)))) fp fp
    --> k : nr ((1 + par j ^ 2) • (R 0 (VV 0 0) (VV 0 0) (JX j 0) - tp (VV 0 0) (VV 0 (60 + 5 * j + 0))) + -1 • (R 0 (VV 0 0) (VV 0 0) (JX j 1) - tp (VV 0 0) (VV 0 (60 + 5 * j + 1)))) ≤ nr ((1 + par j ^ 2) • (R 0 (VV 0 0) (VV 0 0) (JX j 0) - tp (VV 0 0) (VV 0 (60 + 5 * j + 0)))) + nr (-1 • (R 0 (VV 0 0) (VV 0 0) (JX j 1) - tp (VV 0 0) (VV 0 (60 + 5 * j + 1))))
    rw [nrS,nrS,abs_of_nonneg (by positivity),abs_neg,abs_one,one_mul] at k
    --> k : … ≤ (1 + par j ^ 2) * nr … + nr …
    refine le_of_eq_of_le ?_ (k.trans (add_le_add (mul_le_mul_of_nonneg_left (J a 0 (by simp)) (by positivity)) (J a 1 (by simp))))
    --> ⊢ nr (R 0 (VV 0 0) (VV 0 0) … - tp (VV 0 0) (Xi j)) = nr ((1 + par j ^ 2) • (R 0 (VV 0 0) (VV 0 0) (JX j 0) - tp (VV 0 0) (VV 0 (60 + 5 * j + 0))) + -1 • (R 0 (VV 0 0) (VV 0 0) (JX j 1) - tp (VV 0 0) (VV 0 (60 + 5 * j + 1))))
    rw [FF1,←U a,←JX0,RB fp fp fp,RS,←P a]; congr 1; ext; simp [tp,Xi]; /-> x✝ : Config 2  ⊢ (1 + par j ^ 2) * R 0 (VV 0 0) (VV 0 0) (JX j 0) x✝ - R 0 (VV 0 0) (VV 0 0) (JX j 1) x✝ - VV 0 0 (x✝ 0) * ((1 + par j ^ 2) * VV 0 (60 + 5 * j) (x✝ 1) - VV 0 (60 + 5 * j + 1) (x✝ 1)) = (1 + par j ^ 2) * (R 0 (VV 0 0) (VV 0 0) (JX j 0) x✝ - VV 0 0 (x✝ 0) * VV 0 (60 + 5 * j) (x✝ 1)) + (VV 0 0 (x✝ 0) * VV 0 (60 + 5 * j + 1) (x✝ 1) - R 0 (VV 0 0) (VV 0 0) (JX j 1) x✝) -/ ring
  have a : r<7 ∧ r%4=r ∧ r<3 := by omega
  have b : r+4<7 ∧ (r+4)%4=r ∧ r<3 := by omega
  have D {j} a : AA WV (rp (4+r) PN) (pa 6) (pa (11+r)) (cert j r a) (cert j r a)+az r+xe j ≤ aa j := by
    rw [aa,if_neg (by omega),a.2.1,Rs]; /-> ⊢ … ≤ Am j j (RG j j) + Ae j j + az r + xe j -/ linarith [(abs_le.1 (A a a)).2]
  refine cv (z:=az r) (ctx F2) pW WS (ld r) ?_ (par2 r) (cert r r a) (cert _ r b) a0 b0 g0 (X a) (X b) ?_ (D a) (D b) rfl
  --> ⊢ UL (VV 0 0) WV (ld r).U (par r)
  · rcases h with rfl|rfl
    --> a0 : 0 ≤ k0 (4 + 1);  b0 : 0 ≤ k1 (4 + 1);  g0 : 0 < pa (11 + 1)
    --> J : ∀ {j : ℕ}, j < 7 ∧ j % 4 = 1 ∧ 1 < 3 → ∀ k < 5, Ap (VV 0 0) (JX j k) (VV 0 (60 + 5 * j + k)) (eps j k)
    --> P : ∀ {j : ℕ}, j < 7 ∧ j % 4 = 1 ∧ 1 < 3 → par j = par 1
    --> U : ∀ {j : ℕ}, j < 7 ∧ j % 4 = 1 ∧ 1 < 3 → JX j 1 = at1 1 (rp (4 + 1) PN) * FF j 0
    --> A : ∀ {j i : ℕ} (a : j < 7 ∧ j % 4 = 1 ∧ 1 < 3) (b : i < 7 ∧ i % 4 = 1 ∧ 1 < 3), |AA WV (rp (4 + 1) PN) (pa 6) (pa (11 + 1)) (cert j 1 a) (cert i 1 b) - Am j i (RG j i)| ≤ Ae j i
    --> X : ∀ {j : ℕ}, j < 7 ∧ j % 4 = 1 ∧ 1 < 3 → Ap (VV 0 0) ((1 + par 1 ^ 2) • (Vp WV 0 1 * FF j 0) - at1 1 (rp (4 + 1) PN) * FF j 0) (Xi j) (xe j)
    --> a : 1 < 7 ∧ 1 % 4 = 1 ∧ 1 < 3;  b : 1 + 4 < 7 ∧ (1 + 4) % 4 = 1 ∧ 1 < 3
    --> D : ∀ {j : ℕ} (a : j < 7 ∧ j % 4 = 1 ∧ 1 < 3), AA WV (rp (4 + 1) PN) (pa 6) (pa (11 + 1)) (cert j 1 a) (cert j 1 a) + az 1 + xe j ≤ aa j
    --> ⊢ UL (VV 0 0) WV (ld 1).U (par 1)
    exacts [ulw F2 (w:=0) (by simp) (by simp [par]),ulw F2 (w:=1) (by simp) (by simp [par])]
  --> ⊢ |AA WV (ld r).U (pa 6) (pa (11 + r)) (cert r r a) (cert (r + 4) r b)| ≤ az r
  · rw [az,if_neg (by omega)]; /-> ⊢ … ≤ |Am r (r + 4) (RG r (r + 4))| + Ae r (r + 4) -/ exact sub_le_iff_le_add'.1 ((abs_sub_abs_le_abs_sub _ _).trans (A a b))
variable (F : C4.Facts)
include F
theorem val {p:ℝ} (hp : p^2=1) (v : Fn 2) (d : Dif v) (P : sw 0 1 v=p•v) (v0 : R 0 (VV 0 0) (VV 0 0) v=0) : ip (FF 0 1+FF 0 3+TT 0 0) v^2/DD ≤ 2*hf (UU 2) 0 v v+Vf WV 0 1 v v+2*(ld 1).L 1 v+(ld 2).L 0 v+C0*ip v v := by
  obtain ⟨A,⟨-,-,-,-,-,D0,-⟩,⟨G0,hν,hB,hT,hA,hC⟩,-⟩ := F
  --> A : ∀ j < 7, 0 < aa j;  D0 : 0 < DD;  G0 : 0 < gp;  hν : 11 / 10 * pa 8 ≤ 1 / du 1
  --> hB : 0 < FT 3 2 12 + TG 0 7 0 12;  hT : max 0 (pa 8 - 1 / du (-1)) ≤ gp;  hA : 0 ≤ mA;  hC : 0 ≤ mC
  obtain ⟨-,-,-,-,-,⟨m0,b0,ab⟩,-,-,-,⟨u1,u2⟩,-⟩ := id F2
  --> m0 : 0 ≤ pa 6;  b0 : 0 ≤ pa 8;  ab : 2 * pa 8 ≤ pa 7;  u1 : 0 < du 1;  u2 : 0 < du (-1)
  obtain ⟨n,bb,dd,bd⟩ := orth F2
  --> n : ip (VV 0 0) (VV 0 0) = 1;  bb : ip (VV 0 1) (VV 0 1) = 1;  dd : ip (VV 0 2) (VV 0 2) = 1
  --> bd : ip (VV 0 1) (VV 0 2) = 0
  have G (v : Fn 2) (d : Dif v) (P : sw 0 1 v=p•v) := gap (lam:=pa 9) (mu:=pa 6) (pUU 7) (dV 0 0) (dV 0 1) (dV 0 2) bb bd dd b0 ab (fun g d => by simpa using oneb F2 1 (by simp) d) d hp P
  --> G : ∀ (v : Config 2 → ℝ), Dif v → sw 0 1 v = p • v → ip (tp (VV 0 1) (VV 0 1)) v = 0 → (2 * pa 9 - pa 7) * ip v v ≤ 2 * hf (UU 7) 0 v v + 2 * pa 6 * ip (R 0 (VV 0 0) (VV 0 0) v) v + 2 * pa 8 * ip (tp (VV 0 1) (VV 0 2)) v ^ 2
  have H {v : Fn 2} (d : Dif v) (P : sw 0 1 v=p•v) : hf (UU 7) 1 v v=hf (UU 7) 0 v v := by rw [hsw,P,(bH (pUU 7) 0).ss hp d d]
  let f j := (aa j)⁻¹*ip (R 0 (Xi j) (Xi j) v) v
  suffices ip (FF 0 1+FF 0 3+TT 0 0) v^2/DD+pa 2*ip v v ≤ hf (UU 7) 0 v v+hf (UU 7) 1 v v+Vf WV 0 1 v v+(2*(f 1+f 5)+f 2+f 6) by
    --> this : ip (FF 0 1 + FF 0 3 + TT 0 0) v ^ 2 / DD + pa 2 * ip v v ≤ hf (UU 7) 0 v v + hf (UU 7) 1 v v + Vf WV 0 1 v v + (2 * (f 1 + f 5) + f 2 + f 6)
    have s j : ip (R 1 (Xi j) (Xi j) v) v=ip (R 0 (Xi j) (Xi j) v) v := by rw [Rsw,ipsw,P,RS,bI.ss hp fp d]
    have t : ip (at1 1 (rp 5 PN)*v) v=ip (at1 0 (rp 5 PN)*v) v := by rw [←ipss (i:=0) (j:=1),show sw 0 1 (at1 1 (rp 5 PN)*v)=at1 0 (rp 5 PN)*sw 0 1 v from rfl,P,mul_smul_comm,bI.ss hp fp d]
    have e : at1 0 (UU 7)*v=at1 0 (UU 2)*v+at1 0 (rp 5 PN)*v+(1/2:ℝ)•(at1 0 (rp 6 PN)*v) := by ext; simp [U7,r9,at1]; /-> x✝ : Config 2  ⊢ (UU 2 (x✝ 0) + (rp 5 PN (x✝ 0) + 2⁻¹ * rp 6 PN (x✝ 0))) * v x✝ = UU 2 (x✝ 0) * v x✝ + rp 5 PN (x✝ 0) * v x✝ + 2⁻¹ * (rp 6 PN (x✝ 0) * v x✝) -/ ring
    generalize ip (FF 0 1+FF 0 3+TT 0 0) v=z at *
    --> z : ℝ
    --> this : z ^ 2 / DD + pa 2 * ip v v ≤ hf (UU 7) 0 v v + hf (UU 7) 1 v v + Vf WV 0 1 v v + (2 * (f 1 + f 5) + f 2 + f 6)
    --> ⊢ z ^ 2 / DD ≤ 2 * hf (UU 2) 0 v v + Vf WV 0 1 v v + 2 * (ld 1).L 1 v + (ld 2).L 0 v + C0 * ip v v
    rw [H d P,hf,e] at this; ipx at this
    --> this : z ^ 2 / DD + pa 2 * ip v v ≤ kap / 2 * ∑ k, ip (pd (unitOf 0 k) v) (pd (unitOf 0 k) v) + (ip (at1 0 (UU 2) * v) v + ip (at1 0 (rp 5 PN) * v) v + 1 / 2 * ip (at1 0 (rp 6 PN) * v) v) + (kap / 2 * ∑ k, ip (pd (unitOf 0 k) v) (pd (unitOf 0 k) v) + (ip (at1 0 (UU 2) * v) v + ip (at1 0 (rp 5 PN) * v) v + 1 / 2 * ip (at1 0 (rp 6 PN) * v) v)) + Vf WV 0 1 v v + (2 * (f 1 + f 5) + f 2 + f 6)
    simp only [LD.L,ld,s,Nat.reduceAdd,t,hf,f,mC] at this hC ⊢
    --> hC : 0 ≤ C0 + pa 2 - (2 * (xe 1 + xe 5) + (xe 2 + xe 6))
    --> this : z ^ 2 / DD + pa 2 * ip v v ≤ … + (2 * ((aa 1)⁻¹ * ip (R 0 (Xi 1) (Xi 1) v) v + (aa 5)⁻¹ * ip (R 0 (Xi 5) (Xi 5) v) v) + (aa 2)⁻¹ * ip (R 0 (Xi 2) (Xi 2) v) v + (aa 6)⁻¹ * ip (R 0 (Xi 6) (Xi 6) v) v)
    --> ⊢ z ^ 2 / DD ≤ 2 * (kap / 2 * ∑ k, ip (pd (unitOf 0 k) v) (pd (unitOf 0 k) v) + ip (at1 0 (UU 2) * v) v) + Vf WV 0 1 v v + 2 * (ip (at1 0 (rp 5 PN) * v) v + (aa 1)⁻¹ * ip (R 0 (Xi 1) (Xi 1) v) v + (aa 5)⁻¹ * ip (R 0 (Xi 5) (Xi 5) v) v + -(xe 1 + xe 5) * ip v v) + (ip (at1 0 (rp 6 PN) * v) v + (aa 2)⁻¹ * ip (R 0 (Xi 2) (Xi 2) v) v + (aa 6)⁻¹ * ip (R 0 (Xi 6) (Xi 6) v) v + -(xe 2 + xe 6) * ip v v) + C0 * ip v v
    linear_combination this+mul_nonneg hC (ip0 v)
  have nX : ip (tp (VV 0 1) (VV 0 2)) (tp (VV 0 1) (VV 0 2))=1 := by rw [iptp,bb,dd,one_mul]
  have hr : nr (FF 0 1+FF 0 3+TT 0 0) ≤ √(Rs 0) := by rw [nr,iRG F3 rfl,Rs]
  have pv : Par p v := .inr ⟨hp,P⟩
  rcases sq_eq_one_iff.1 hp with rfl|rfl
  swap
  --> hp : (-1) ^ 2 = 1;  P : sw 0 1 v = -1 • v;  G : ∀ (v : Config 2 → ℝ), Dif v → sw 0 1 v = -1 • v → …
  --> H : ∀ {v : Config 2 → ℝ}, Dif v → sw 0 1 v = -1 • v → hf (UU 7) 1 v v = hf (UU 7) 0 v v
  --> pv : Par (-1) v
  · have g := G v d P (by have := ipsw (i:=0) (j:=1) (F:=tp (VV 0 1) (VV 0 1)) (G:=v); rw [swtp,P,ipS'] at this; /-> this : ip (tp (VV 0 1) (VV 0 1)) v = -1 * ip (tp (VV 0 1) (VV 0 1)) v  ⊢ ip (tp (VV 0 1) (VV 0 1)) v = 0 -/ linarith)
    --> g : (2 * pa 9 - pa 7) * ip v v ≤ 2 * hf (UU 7) 0 v v + 2 * pa 6 * ip (R 0 (VV 0 0) (VV 0 0) v) v + 2 * pa 8 * ip (tp (VV 0 1) (VV 0 2)) v ^ 2
    rw [v0,ipz] at g
    --> g : (2 * pa 9 - pa 7) * ip v v ≤ 2 * hf (UU 7) 0 v v + 2 * pa 6 * 0 + 2 * pa 8 * ip (tp (VV 0 1) (VV 0 2)) v ^ 2
    have f0 j (h : j<7) : 0 ≤ f j := mul_nonneg (inv_pos.2 (A j h)).le (Rpos 0 fp d)
    have c := cs (f:=Sy (-1) (tp (VV 0 1) (VV 0 2))) fp d
    --> c : ip (Sy (-1) (tp (VV 0 1) (VV 0 2))) v ^ 2 ≤ ip (Sy (-1) (tp (VV 0 1) (VV 0 2))) (Sy (-1) (tp (VV 0 1) (VV 0 2))) * ip v v
    rw [ipSy pv fp d,ipSy (parS (.inr hp)) fp fp,Sy,swtp] at c; ipx at c; simp only [iptp,bb,dd,bd] at c
    --> c : ((1 + (-1) ^ 2) * ip (tp (VV 0 1) (VV 0 2)) v) ^ 2 ≤ (1 + (-1) ^ 2) * (1 * 1 + -1 * (0 * ip (VV 0 2) (VV 0 1))) * ip v v
    have x := (cs fp d).trans (mul_le_mul_of_nonneg_right (nrle hr) (ip0 v))
    --> x : ip (FF 0 1 + FF 0 3 + TT 0 0) v ^ 2 ≤ √(Rs 0) ^ 2 * ip v v
    have k := mul_le_mul_of_nonneg_left c G0.le
    --> k : gp * ((1 + (-1) ^ 2) * ip (tp (VV 0 1) (VV 0 2)) v) ^ 2 ≤ gp * ((1 + (-1) ^ 2) * (1 * 1 + -1 * (0 * ip (VV 0 2) (VV 0 1))) * ip v v)
    have t := le_of_max_le_right hT
    --> t : pa 8 - 1 / du (-1) ≤ gp
    rw [H d P]; rw [gp] at k t
    --> k : (2 * pa 9 - pa 7 - pa 2 - 3 / 2 * √(Rs 0) ^ 2 / DD) * … ≤ (2 * pa 9 - pa 7 - pa 2 - 3 / 2 * √(Rs 0) ^ 2 / DD) * …
    --> t : pa 8 - 1 / du (-1) ≤ 2 * pa 9 - pa 7 - pa 2 - 3 / 2 * √(Rs 0) ^ 2 / DD
    --> ⊢ … ≤ hf (UU 7) 0 v v + hf (UU 7) 0 v v + Vf WV 0 1 v v + (2 * (f 1 + f 5) + f 2 + f 6)
    linear_combination g+dualV F2 hp u2 d pv+2*f0 1 (by simp)+2*f0 5 (by simp)+f0 2 (by simp)+f0 6 (by simp)+k/2+2*ip (tp (VV 0 1) (VV 0 2)) v^2*t+x/DD+√(Rs 0)^2/2/DD*ip0 v
  --> hp : 1 ^ 2 = 1;  P : sw 0 1 v = 1 • v;  G : ∀ (v : Config 2 → ℝ), Dif v → sw 0 1 v = 1 • v → …
  --> H : ∀ {v : Config 2 → ℝ}, Dif v → sw 0 1 v = 1 • v → hf (UU 7) 1 v v = hf (UU 7) 0 v v;  pv : Par 1 v
  have T q (h : par 3=par q) := iFT F3 h
  --> T : ∀ (q : ℕ), par 3 = par q → ∀ (k : ℕ), ip (FF 3 k) (TT 0 q) = FT 3 k q
  have p1 : par 3=1 := rfl
  have M : TT 0 8=Sy 1 (tg pr Mh) := TTe 8
  refine valS (mu:=pa 6) (φ:=FF 3 2+TT 0 7) (φt:=FF 3 0) (kφ:=FF 3 3+Sy 1 (TT 6 7)) (M:=TT 0 8) (B:=TT 0 12) (g:=2*pa 9-pa 7) (aY:=aY) (σ:=sig) (ee:=Numerics.dist) (pn:=pen) (rφ:=rf) (pUU 7) pW (dV 0 0) n fp fp fp fp fp fp fp d ((pFF 3 2).add (pTT 7)) (pFF 3 0) pv v0 ?_ nX ?_ ?_ (fun v => dualV F2 hp u1) ?_ ?_ ?_ ?_ hr ?_ m0 b0 hν D0 G0 ?_
  --> ⊢ Act (UU 7) 1 1 (-pa 2) (FF 3 2 + TT 0 7) (FF 3 3 + Sy 1 (TT 6 7))
  · intro G g; have a : Act (UU 7) 1 1 (-pa 2) _ _ := aFF 3
    --> G : Config 2 → ℝ;  g : Dif G;  a : Act (UU 7) 1 1 (-pa 2) (FF 3 2) (FF 3 3)
    --> ⊢ 1 * hf (UU 7) 0 (FF 3 2 + TT 0 7) G + 1 * hf (UU 7) 1 (FF 3 2 + TT 0 7) G + -pa 2 * ip (FF 3 2 + TT 0 7) G = ip (FF 3 3 + Sy 1 (TT 6 7)) G
    rw [(bH (pUU 7) 0).a fp fp g,(bH (pUU 7) 1).a fp fp g,ipA fp fp g,ipA fp fp g]; /-> ⊢ 1 * (hf (UU 7) 0 (FF 3 2) G + hf (UU 7) 0 (TT 0 7) G) + 1 * (hf (UU 7) 1 (FF 3 2) G + hf (UU 7) 1 (TT 0 7) G) + -pa 2 * (ip (FF 3 2) G + ip (TT 0 7) G) = ip (FF 3 3) G + ip (Sy 1 (TT 6 7)) G -/ linarith [a G g,act7 G g]
  --> ⊢ ip (TT 0 12) (FF 3 2 + TT 0 7) ≠ 0
  · rw [ipc,ipA fp fp fp,T 12 rfl,iTG]; /-> ⊢ FT 3 2 12 + TG 0 7 0 12 ≠ 0 -/ exact hB.ne'
  --> ⊢ ∀ (v : Config 2 → ℝ), Dif v → Par 1 v → ip (TT 0 12) v = 0 → (2 * pa 9 - pa 7) * ip v v ≤ hf (UU 7) 0 v v + hf (UU 7) 1 v v + 2 * pa 6 * ip (R 0 (VV 0 0) (VV 0 0) v) v + 2 * pa 8 * ip (tp (VV 0 1) (VV 0 2)) v ^ 2
  · intro v d P z; have P := (P.resolve_left one_ne_zero).2
    --> d✝ : Dif v✝;  v0 : R 0 (VV 0 0) (VV 0 0) v✝ = 0;  P✝¹ : sw 0 1 v✝ = 1 • v✝;  pv : Par 1 v✝
    --> z : ip (TT 0 12) v = 0
    rw [TTs 1 (by simp),ipS] at z; /-> z : 2 * ip (tp (VV 0 1) (VV 0 1)) v = 0 -/ linarith [G v d P (by linarith),H d P]
  --> ⊢ ∀ (t : ℝ), 2 * t * ip (TT 0 8) v ≤ 2 * (f 1 + f 5) + f 2 + f 6 + t ^ 2 * aY
  · intro t
    --> t : ℝ
    have L j (h : j<7) a := Rlin (A j h) (dXi j) (dV 0 a) d t
    --> L : ∀ j < 7, ∀ (a : ℕ), 2 * t * ip (tp (Xi j) (VV 0 a)) v ≤ (aa j)⁻¹ * ip (R 0 (Xi j) (Xi j) v) v + t ^ 2 * aa j * ip (VV 0 a) (VV 0 a)
    simp only [iV] at L
    --> L : ∀ j < 7, ∀ (a : ℕ), 2 * t * ip (tp (Xi j) (VV 0 a)) v ≤ … + t ^ 2 * aa j * GV 0 a 0 a
    have z a : ip (tp (VV 0 0) (VV 0 a)) v=0 := ipz2 (dV 0 0) fp d (by rw [R0tp,n,one_smul]) v0
    have z' a : ip (tp (VV 0 a) (VV 0 0)) v=0 := by rw [←swtp,ipsw,par1 pv,z]
    rw [M,ipSy pv (dtg dp _) d]; unfold Mh
    --> ⊢ 2 * t * ((1 + 1 ^ 2) * ip (tg pr fun i l => Zh 3 i l + (xi 1 i * vv 110 l + xi 5 i * vv 114 l) + 1 / 2 * (xi 2 i * vv 111 l + xi 6 i * vv 115 l)) v) ≤ …
    rw [tgA,tgA,tgS,tgA,tgA,Zhe]; simp (disch := omega) only [tgO,Xie,VP']; ipx; simp only [z,z',f,aY]
    linarith [L 1 (by simp) 110,L 5 (by simp) 114,L 2 (by simp) 111,L 6 (by simp) 115]
  --> ⊢ nr (FF 3 3 + Sy 1 (TT 6 7) + Vp WV 0 1 * FF 3 0 + TT 0 8) ≤ sig
  · have e : FF 3 3+Sy 1 (TT 6 7)+Vp WV 0 1*FF 3 0+TT 0 8=(FF 3 1+FF 3 3+TT 0 3)+((TT 6 7-TT 0 13)+sw 0 1 (TT 6 7-TT 0 13)) := by
      rw [FF1,M,show TT 0 3=Sy 1 (tg pr fun i l => Mh i l+dM 1 i l) from TTe 3,tgA,show TT 0 13=Sy 0 (tg pr (dM 1)) from TTe 13]; simp only [Sy,swA,swB,one_smul,zero_smul,add_zero]; /-> ⊢ FF 3 3 + (TT 6 7 + sw 0 1 (TT 6 7)) + FF 3 1 + (tg pr Mh + sw 0 1 (tg pr Mh)) = FF 3 1 + FF 3 3 + (tg pr Mh + tg pr (dM 1) + (sw 0 1 (tg pr Mh) + sw 0 1 (tg pr (dM 1)))) + (TT 6 7 - tg pr (dM 1) + (sw 0 1 (TT 6 7) - sw 0 1 (tg pr (dM 1)))) -/ abel
    rw [e]; refine (nrA fp fp).trans ((add_le_add le_rfl (nrA fp fp)).trans_eq ?_)
    --> ⊢ nr (FF 3 1 + FF 3 3 + TT 0 3) + (nr (TT 6 7 - TT 0 13) + nr (sw 0 1 (TT 6 7 - TT 0 13))) = sig
    rw [nrsw,nr,nr,iRG F3 rfl,bI.sq2 fp fp,ipc (TT 0 13),←two_mul]; /-> ⊢ √(RG 3 3) + 2 * √(ip (TT 6 7) (TT 6 7) - 2 * ip (TT 6 7) (TT 0 13) + ip (TT 0 13) (TT 0 13)) = sig -/ simp only [iTG,sig,Rs]
  --> ⊢ nr (FF 3 2 + TT 0 7 - FF 3 0) ≤ Numerics.dist
  · rw [nr,bI.sq2 fp fp,bI.sq1 fp fp,ipA' fp fp fp,ipc (TT 0 7)]; /-> ⊢ √(ip (FF 3 2) (FF 3 2) + 2 * ip (FF 3 2) (TT 0 7) + ip (TT 0 7) (TT 0 7) - 2 * (ip (FF 3 0) (FF 3 2) + ip (FF 3 0) (TT 0 7)) + ip (FF 3 0) (FF 3 0)) ≤ Numerics.dist -/ simp only [iFG rfl,T 7 rfl,iTG,Numerics.dist,le_rfl]
  --> ⊢ nr (R 0 (VV 0 0) (VV 0 0) (FF 3 2 + TT 0 7)) ≤ pen
  · have e : R 0 (VV 0 0) (VV 0 0) (TT 0 7)=tp (VV 0 0) (lc nP yc pr)-tp (VV 0 0) (VV 0 78) := by
      ext x; have : (fun y => TT 0 7 (update x 0 y))=lc nP (fun i => lc nP (MM 7 i) pr (x 1)) pr := by ext; /-> x : Config 2;  x✝ : Space  ⊢ TT 0 7 (update x 0 x✝) = lc nP (fun i => lc nP (MM 7 i) pr (x 1)) pr x✝ -/ simp [TT,tg,eo0,lca,tp,mul_comm]
      --> x : Config 2
      --> ⊢ R 0 (VV 0 0) (VV 0 0) (TT 0 7) x = (tp (VV 0 0) (lc nP yc pr) - tp (VV 0 0) (VV 0 78)) x
      have g i : GH 0 i 0 0=ip (VV 0 0) (pr i) := by rw [ipc,V0,bI.lc' dp (dp _),GH]; /-> ⊢ ∑ j ∈ range (ln 0), vv 0 j * Gp 0 i 0 j = ∑ i_1 ∈ range (ln 0), vv 0 i_1 * ip (pr i) (pr i_1) -/ simp only [←iGp,eo0]
      rw [R,←ip,this,bI.lc' dp fp,←VP' (a:=78) (by simp)]; simp only [Pi.sub_apply,tp,←mul_sub,lca,yc,add_mul,sum_add_distrib,add_sub_cancel_left,g,sum_mul]
      --> ⊢ VV 0 0 (x 0) * ∑ x_1 ∈ range nP, ∑ i ∈ range nP, MM 7 x_1 i * pr i (x 1) * ip (VV 0 0) (pr x_1) = VV 0 0 (x 0) * ∑ x_1 ∈ range nP, ∑ i ∈ range nP, MM 7 i x_1 * ip (VV 0 0) (pr i) * pr x_1 (x 1)
      rw [sum_comm]; congr! 3; /-> x✝¹ : ℕ;  a✝¹ : x✝¹ ∈ range nP;  x✝ : ℕ;  a✝ : x✝ ∈ range nP  ⊢ MM 7 x✝ x✝¹ * pr x✝¹ (x 1) * ip (VV 0 0) (pr x✝) = MM 7 x✝ x✝¹ * ip (VV 0 0) (pr x✝) * pr x✝¹ (x 1) -/ ring
    have j : Ap _ _ (VV 0 78) _ := job F3 F2 3 3 (by decide)
    --> j : Ap (VV 0 0) (JX 3 3) (VV 0 78) (eps 3 3)
    have k : Ap (VV 0 0) (FF 3 2+TT 0 7) (lc nP yc pr) (eps 3 3) := by refine le_of_eq_of_le ?_ j; rw [JX3,RA fp fp fp,e]; congr 1; /-> ⊢ R 0 (VV 0 0) (VV 0 0) (FF 3 2) + (tp (VV 0 0) (lc nP yc pr) - tp (VV 0 0) (VV 0 78)) - tp (VV 0 0) (lc nP yc pr) = R 0 (VV 0 0) (VV 0 0) (FF 3 2) - tp (VV 0 0) (VV 0 78) -/ abel
    refine (k.nr fp n fp (dlc dp)).trans_eq ?_; rw [nr,bI.lc2 dp dp,pen]; /-> ⊢ √(∑ i ∈ range nP, yc i * ∑ j ∈ range nP, yc j * ip (pr i) (pr j)) + eps 3 3 = √(∑ i ∈ range nP, yc i * ∑ l ∈ range nP, yc l * Numerics.G0 0 i 0 l) + eps 3 3 -/ simp only [ipr]
  --> ⊢ |ip (FF 0 1 + FF 0 3 + TT 0 0) (FF 3 0)| + √(Rs 0) * Numerics.dist ≤ rf
  · ipx; /-> ⊢ |ip (FF 0 1) (FF 3 0) + ip (FF 0 3) (FF 3 0) + ip (TT 0 0) (FF 3 0)| + √(Rs 0) * Numerics.dist ≤ rf -/ rw [ipc (TT 0 0),T 0 rfl,iFG (j:=0) (J:=3) rfl,iFG (j:=0) (J:=3) rfl,rf]
  --> ⊢ sig ^ 2 / (2 * pa 9 - pa 7 - pa 2 - 3 / 2 * √(Rs 0) ^ 2 / DD) + 2 * pa 6 * pen ^ 2 + 22 * pa 8 * Numerics.dist ^ 2 + 3 * rf ^ 2 / DD + aY + ip (Vp WV 0 1 * FF 3 0) (FF 3 0) ≤ ip (FF 3 3 + Sy 1 (TT 6 7)) (FF 3 2 + TT 0 7) + 2 * ip (Vp WV 0 1 * FF 3 0) (FF 3 2 + TT 0 7) + 2 * ip (TT 0 8) (FF 3 2 + TT 0 7)
  · have a : Act (UU 7) 1 1 (-pa 2) _ _ := aFF 3
    --> a : Act (UU 7) 1 1 (-pa 2) (FF 3 2) (FF 3 3)
    have s : ip (Sy 1 (TT 6 7)) (FF 3 2)=ip (FF 3 3) (TT 0 7) := by rw [←act7 _ fp,←a _ fp,ipc,(bH (pUU 7) 0).c fp fp,(bH (pUU 7) 1).c fp fp]
    rw [FF1]; ipx; rw [s,ipSy (p:=1) (pTT 7) fp fp,ipc (TT 0 8) (FF _ _),←gp]
    --> ⊢ sig ^ 2 / gp + 2 * pa 6 * pen ^ 2 + 22 * pa 8 * Numerics.dist ^ 2 + 3 * rf ^ 2 / DD + aY + ip (FF 3 1) (FF 3 0) ≤ ip (FF 3 3) (FF 3 2) + ip (FF 3 3) (TT 0 7) + (ip (FF 3 3) (TT 0 7) + (1 + 1 ^ 2) * ip (TT 6 7) (TT 0 7)) + 2 * (ip (FF 3 1) (FF 3 2) + ip (FF 3 1) (TT 0 7)) + 2 * (ip (FF 3 2) (TT 0 8) + ip (TT 0 8) (TT 0 7))
    simp only [iFG rfl,T 7 rfl,T 8 rfl,iTG]; rw [mA] at hA; /-> hA : 0 ≤ FG 3 3 3 2 + 2 * FT 3 3 7 + 2 * TG 6 7 0 7 + 2 * (FG 3 1 3 2 + FT 3 1 7) + 2 * (FT 3 2 8 + TG 0 8 0 7) - (sig ^ 2 / gp + (2 * pa 6 * pen ^ 2 + 22 * pa 8 * Numerics.dist ^ 2) + 3 * rf ^ 2 / DD + aY + FG 3 1 3 0)  ⊢ … + FG 3 1 3 0 ≤ FG 3 3 3 2 + FT 3 3 7 + (FT 3 3 7 + (1 + 1 ^ 2) * TG 6 7 0 7) + 2 * (FG 3 1 3 2 + FT 3 1 7) + 2 * (FT 3 2 8 + TG 0 8 0 7) -/ linarith
theorem low : EE+991/100 ≤ quantity := by
  obtain ⟨a0,a1,o0,s0,q0,D0,G0⟩ := F.2.1
  --> a0 : 0 ≤ pa 0;  a1 : pa 0 ≤ 1;  o0 : 0 < pa 12;  s0 : 0 < pa 13;  q0 : 0 < gq;  D0 : 0 < DD
  --> G0 : 0 < g0
  have n := (orth F2).1
  --> n : ip (VV 0 0) (VV 0 0) = 1
  refine red (pUU 2) pW WS (fun x a b => ?_) (fun x a => ?_) fun p ψ hp A B P => ?_
  --> x : Space;  a : x ≠ PN;  b : x ≠ PL
  --> ⊢ UU 2 x + 7 / ‖x - PN‖ + 3 / ‖x - PL‖ ≤ 3 / 40000000 * (1 / ‖x - PN‖ ^ 2 + 1 / ‖x - PL‖ ^ 2)
  · have a := pw F2 0 (by simp) a; have b := pw F2 1 (by simp) b
    --> a : pB 0 ≤ py 0 / ‖x - PN‖ ^ 2 + pz 0 / ‖x - PN‖ + psg 0 * rp (pj 0) PN x
    --> b : pB 1 ≤ py 1 / ‖x - PL‖ ^ 2 + pz 1 / ‖x - PL‖ + psg 1 * rp (pj 1) PL x
    simp [pB,py,pz,psg,pj] at a b; simp only [UU,Pi.add_apply]; /-> a : rp 2 PN x ≤ 3 / 40000000 / ‖x - PN‖ ^ 2 + -7 / ‖x - PN‖;  b : rp 3 PL x ≤ 3 / 40000000 / ‖x - PL‖ ^ 2 + -3 / ‖x - PL‖  ⊢ rp 2 PN x + rp 3 PL x + 7 / ‖x - PN‖ + 3 / ‖x - PL‖ ≤ 3 / 40000000 * (1 / ‖x - PN‖ ^ 2 + 1 / ‖x - PL‖ ^ 2) -/ linear_combination a+b
  --> x : Space;  a : x ≠ 0  ⊢ WV x ≤ 1 / ‖x‖ + 3 / 200
  · have a := pw F2 2 (by simp) a; simp [pB,py,pz,psg,pj] at a; rw [WV]; /-> a : rp 4 0 x ≤ 3 / 200 + ‖x‖⁻¹  ⊢ rp 4 0 x ≤ 1 / ‖x‖ + 3 / 200 -/ linear_combination a
  --> p : ℝ;  ψ : Config 4 → ℝ;  hp : p ^ 2 = 1;  A : An 0 1 ψ;  B : An 2 3 ψ;  P : pm fl ψ = p • ψ
  --> ⊢ EE * ip ψ ψ ≤ 4 * hf (UU 2) 0 ψ ψ + 4 * Vf WV 0 2 ψ ψ + 2 * Vf WV 0 1 ψ ψ
  have act : Act (UU 2) 1 1 (-2*pa 1) (FF 0 2) (FF 0 3) := by simpa [kU,kl,k0,k1,one_add_one_eq_two] using aFF 0
  have su := par1 (pFF 0 2)
  --> su : sw 0 1 (FF 0 2) = FF 0 2
  refine cper (hc:=VV 3 0) (al:=pa 0) (ff:=ff) (e0:=ee0) (C:=C0) (ctx F2) pW (fun x => (Wl F2 x).1.le) WS fp (fun g d => by simpa [oc] using acth (o:=3) (s:=0) d (by simp) le_rfl rfl 0) (dFF 0 0) (dFF 0 2) (dFF 0 3) (dTT 0 0) (par1 (pFF 0 0)) su act (hZ (by simp)) (cvr F2 F3 1 (by simp) a0 (by simp [k1]) o0) (cvr F2 F3 2 (by simp) (sub_nonneg.2 a1) (sub_nonneg.2 a1) s0) q0 G0 D0 (by rw [DD]; linarith) (by simp only [iV,g0,ec]; simp [k0,k1]; linarith) ?_ ?_ (by rw [FF1]; exact val F2 F3 F hp) hp A B P
  --> ⊢ nr (R 1 (VV 0 0) (VV 0 0) (Vp WV 0 1 * FF 0 0) + tp (VV 3 0) (VV 0 0) + ee0 • tp (VV 0 0) (VV 0 0)) ≤ ff
  · have j : Ap _ _ (VV 0 60) _ := job F3 F2 0 0 (by decide)
    --> j : Ap (VV 0 0) (JX 0 0) (VV 0 60) (eps 0 0)
    have e : sw 0 1 (R 1 (VV 0 0) (VV 0 0) (FF 0 1)+tp (VV 3 0) (VV 0 0)+ee0•tp (VV 0 0) (VV 0 0))=tp (VV 0 0) (VV 0 60+VV 3 0+ee0•VV 0 0)+(R 0 (VV 0 0) (VV 0 0) (JX 0 0)-tp (VV 0 0) (VV 0 60)) := by
      rw [swA,swA,swS,swtp,swtp,Rsw,swsw,par1 (pFF 0 1),JX0]; ext; simp [tp]; /-> x✝ : Config 2  ⊢ R 0 (VV 0 0) (VV 0 0) (FF 0 1) x✝ + VV 0 0 (x✝ 0) * VV 3 0 (x✝ 1) + ee0 * (VV 0 0 (x✝ 0) * VV 0 0 (x✝ 1)) = VV 0 0 (x✝ 0) * (VV 0 60 (x✝ 1) + VV 3 0 (x✝ 1) + ee0 * VV 0 0 (x✝ 1)) + (R 0 (VV 0 0) (VV 0 0) (FF 0 1) x✝ - VV 0 0 (x✝ 0) * VV 0 60 (x✝ 1)) -/ ring
    rw [FF1,←nrsw,e]; refine (nrA fp fp).trans (add_le_add (le_of_eq ?_) j)
    --> ⊢ nr (tp (VV 0 0) (VV 0 60 + VV 3 0 + ee0 • VV 0 0)) = √(GV 0 60 0 60 + GV 3 0 3 0 + 2 * GV 3 0 0 60 - ee0 ^ 2)
    rw [nr,iptp,bI.sq _ fp fp,bI.sq1 fp fp,n,ipc (VV 0 0),ipA fp fp fp]; congr 1; simp only [iV,ee0,ec]; /-> ⊢ 1 * (GV 0 60 0 60 + 2 * GV 3 0 0 60 + GV 3 0 3 0 + 2 * -(GV 3 0 0 0 + GV 0 60 0 0) * (GV 0 60 0 0 + GV 3 0 0 0) + (-(GV 3 0 0 0 + GV 0 60 0 0)) ^ 2 * 1) = … - (-(GV 3 0 0 0 + GV 0 60 0 0)) ^ 2 -/ ring
  --> ⊢ C0 ≤ 2 * ip (VV 3 0) (VV 0 0) - EE + 2 * ip (Vp WV 0 1 * FF 0 0) (tp (VV 0 0) (VV 0 0)) - ip (Vp WV 0 1 * FF 0 0) (FF 0 0) - 2 * kp (UU 2) (VV 0 0) (pa 1) (pa 6) 0 (FF 0 2) (FF 0 2) - ip (Vp WV 0 1 * FF 0 0 + FF 0 3 + TT 0 0) (Vp WV 0 1 * FF 0 0 + FF 0 3 + TT 0 0) / DD - 4 * ff ^ 2 / g0
  · have j := nrle ((job F3 F2 0 3 (by decide)).nr fp n fp fp)
    --> j : ip (R 0 (VV 0 0) (VV 0 0) (JX 0 3)) (R 0 (VV 0 0) (VV 0 0) (JX 0 3)) ≤ (nr (VV 0 (60 + 5 * 0 + 3)) + eps 0 3) ^ 2
    rw [nrV,JX3,←Ncc fp n fp fp,←yb] at j
    --> j : ip (R 0 (VV 0 0) (VV 0 0) (FF 0 2)) (FF 0 2) ≤ yb 0 3 ^ 2
    have a := act (FF 0 2) fp; rw [hsw,su,iFG rfl 3] at a
    --> a : 1 * hf (UU 2) 0 (FF 0 2) (FF 0 2) + 1 * hf (UU 2) 0 (FF 0 2) (FF 0 2) + -2 * pa 1 * ip (FF 0 2) (FF 0 2) = FG 0 3 0 2
    have t := iFT F3 (j:=0) (q:=11) rfl 1; rw [TTs 0 (by simp),ipS'] at t
    --> t : 2 * ip (FF 0 1) (tp (VV 0 0) (VV 0 0)) = FT 0 1 11
    rw [FF1,iRG F3 rfl,iFG rfl 1,iV,C0,ec,Rs,kp]
    --> ⊢ 2 * GV 3 0 0 0 - EE + FT 0 1 11 - FG 0 1 0 0 - FG 0 3 0 2 - 2 * pa 6 * yb 0 3 ^ 2 - RG 0 0 / DD - 4 * ff ^ 2 / g0 ≤ 2 * GV 3 0 0 0 - EE + 2 * ip (FF 0 1) (tp (VV 0 0) (VV 0 0)) - FG 0 1 0 0 - 2 * (hf (UU 2) 0 (FF 0 2) (FF 0 2) + -pa 1 * ip (FF 0 2) (FF 0 2) + pa 6 * ip (R 0 (VV 0 0) (VV 0 0) (FF 0 2)) (FF 0 2)) - RG 0 0 / DD - 4 * ff ^ 2 / g0
    linarith [mul_le_mul_of_nonneg_left j F2.2.2.2.2.2.1.1]
end LN
end
end

-- Module Up
def Up.Facts : Prop :=
  (∀ «n» : ℕ, «n» < (Numerics.«un») → (∀ «i» : ℕ, «i» < (4 : ℕ) → (∀ «j» : ℕ, «j» < (4 : ℕ) → ((Numerics.«uA» «n» «i» «j») = (Numerics.«uA» «n» «j» «i»))))) ∧
  (∀ «n» : ℕ, «n» < (Numerics.«un») → (Numerics.psd (4 : ℕ) fun «i» «j» : ℕ => ((Numerics.«uA» «n» «i» «j») - (if («i» = «j») then ((1 : ℝ) / (1000000 : ℝ)) else (0 : ℝ))))) ∧
  (((∑ «a» ∈ Finset.range (Numerics.«un»), ((Numerics.«uc» «a») * (∑ «b» ∈ Finset.range («a» + (1 : ℕ)), (((Numerics.«uc» «b») * (Nat.cast (if («a» = «b») then (1 : ℕ) else (2 : ℕ)) : ℝ)) * (∑ «p» ∈ Finset.range (24 : ℕ), ((Numerics.«uw» «p») * (Numerics.«uel» «a» «b» «p»)))))))) < (0 : ℝ)) ∧
  True
section
noncomputable section
namespace LN.Upper
open QM QM.ECG Finset Numerics
abbrev S := molecule 4 2 nuclei
abbrev PM := Equiv.Perm (Fin 4)
theorem wS : Weight S.potential := .molecule _ _
def Q (f g : Fn 4) := form S f g+uE*ip f g
theorem bQ : BF Q := BF.add ⟨fun _ _ => form_comm,fun a b c => form_add wS a.t b.t c.t,fun t => form_const_mul t⟩ (bI.mul _)
theorem QP (σ : PM) (f g) : Q (pm σ f) (pm σ g)=Q f g := by
  rw [Q,Q,ipP]; congr 1; /-> ⊢ form S (pm σ f) (pm σ g) = form S f g -/ exact Antisymmetry.form_permute σ (fun _ => rfl) (molecule_potential_comp _ σ) f g
def g (n : ℕ) : Fn 4 := gauss (square 4 (uA n)) (points 4 fun i k => if k=2 then us n i else 0)
def sp (p : ℕ) : PM := spinPerm 4 4 p
theorem el {a b} (p) (hA : (square 4 (uA a)).PosDef) (hb : (square 4 (uA b)).PosDef) : Q (g a) (pm (sp p).symm (g b))=uel a b p := by
  obtain ⟨hB,e⟩ := permute_tables hb (σ:=sp p) (q:=uperm p) (fun i => spinPerm_val ..) fun i k => if k=2 then us b i else 0
  --> hB : (square 4 fun i j => uA b (uperm p i) (uperm p j)).PosDef
  --> e : ∀ (x : Fin 4 → Space), gauss (square 4 (uA b)) (points 4 fun i k => if k = 2 then us b i else 0) (x ∘ ⇑(Equiv.symm (sp p))) = gauss (square 4 fun i j => uA b (uperm p i) (uperm p j)) (points 4 fun i k => if k = 2 then us b (uperm p i) else 0) x
  unfold uel; extract_lets B t C K1 K2 K3 K r m w
  --> B : ℕ → ℕ → ℝ;  t : ℕ → ℝ;  C K1 K2 K3 K : ℕ → ℕ → ℝ;  r m w : ℕ → ℝ
  --> ⊢ … = Real.exp (∑ i ∈ range 4, (us a i - t i) * w i) * √(Real.pi ^ 4 / (C 0 0 * K1 1 1 * K2 2 2 * K3 3 3)) ^ 3 * (∑ i ∈ range 4, (3 * ∑ j ∈ range 4, uA a i j * ∑ l ∈ range 4, K j l * B i l - 2 * w i ^ 2) + (∑ i ∈ range 4, (∑ j ∈ range i, qm_avg_inv (K i i - K i j - K j i + K j j) ((m i - m j) ^ 2) - (7 * qm_avg_inv (K i i) ((m i + 0.63) ^ 2) + 3 * qm_avg_inv (K i i) ((m i - 1.47) ^ 2))) + 10) + uE)
  obtain ⟨h1,h2,h3,h4⟩ := of_tables hA hB (fun i k => if k=2 then us a i else 0) (fun i k => if k=2 then us b (uperm p i) else 0) C K (fun i k => if k=2 then m i else 0) rfl rfl (by ext i k; /-> i k : ℕ  ⊢ (if k = 2 then m i else 0) = ∑ j ∈ range 4, K i j * ∑ l ∈ range 4, ((uA a j l * if k = 2 then us a l else 0) + uA b (uperm p j) (uperm p l) * if k = 2 then us b (uperm p l) else 0) -/ split_ifs with h <;> first | rfl | simp)
  --> h1 : (square 4 (uA a) + square 4 fun i j => uA b (uperm p i) (uperm p j))⁻¹ = square 4 K
  --> h2 : centre (square 4 (uA a)) (square 4 fun i j => uA b (uperm p i) (uperm p j)) (points 4 fun i k => if k = 2 then us a i else 0) (points 4 fun i k => if k = 2 then us b (uperm p i) else 0) = points 4 fun i k => if k = 2 then m i else 0
  --> h4 : ∀ (i : Fin 4), kineticRatio (square 4 (uA a)) (square 4 fun i j => uA b (uperm p i) (uperm p j)) (points 4 fun i k => if k = 2 then us a i else 0) (points 4 fun i k => if k = 2 then us b (uperm p i) else 0) i = 3 * ∑ j ∈ range 4, uA a (↑i) j * ∑ l ∈ range 4, K j l * uA b (uperm p ↑i) (uperm p l) - 2 * ∑ k ∈ range 3, (∑ j ∈ range 4, uA a (↑i) j * ((if k = 2 then m j else 0) - if k = 2 then us a j else 0)) ^ 2
  unfold Q pm g; simp only [e]
  rw [form_gauss wS hA hB,ip,integral_gauss_mul hA hB,avg_molecule (hA.add hB).inv,nucR,mul_comm uE,←mul_add,h1,h2,h3]
  have D : ∏ k∈range 4,eliminate C k k k=C 0 0*K1 1 1*K2 2 2*K3 3 3 := by simp only [prod_range_succ,prod_range_zero,one_mul]; /-> ⊢ eliminate C 0 0 0 * eliminate C 1 1 1 * eliminate C 2 2 2 * eliminate C 3 3 3 = C 0 0 * K1 1 1 * K2 2 2 * K3 3 3 -/ rfl
  simp only [h4,D]; clear h1 h2 h3 h4 D; clear_value m K
  congr 1
  --> ⊢ Real.exp (∑ i ∈ range 4, ∑ k ∈ range 3, ((if k = 2 then us a i else 0) - if k = 2 then us b (uperm p i) else 0) * ∑ j ∈ range 4, uA a i j * ((if k = 2 then m j else 0) - if k = 2 then us a j else 0)) * … = Real.exp (∑ i ∈ range 4, (us a i - t i) * w i) * √(Real.pi ^ 4 / (C 0 0 * K1 1 1 * K2 2 2 * K3 3 3)) ^ 3
  · congr 2; /-> ⊢ ∑ i ∈ range 4, … = ∑ i ∈ range 4, (us a i - t i) * w i -/ simp [w,t,sum_range_succ _ 2,sum_range_succ _ 1,Finset.sum_range]
  congr 2
  --> ⊢ ∑ x, (3 * ∑ j ∈ range 4, uA a (↑x) j * ∑ l ∈ range 4, K j l * uA b (uperm p ↑x) (uperm p l) - 2 * ∑ k ∈ range 3, (∑ j ∈ range 4, uA a (↑x) j * ((if k = 2 then m j else 0) - if k = 2 then us a j else 0)) ^ 2) / S.mass x = …
  · rw [Finset.sum_range (n:=4)]; refine sum_congr rfl fun i _ => ?_
    --> i : Fin 4;  x✝ : i ∈ univ
    --> ⊢ (3 * ∑ j ∈ range 4, uA a (↑i) j * ∑ l ∈ range 4, K j l * uA b (uperm p ↑i) (uperm p l) - 2 * ∑ k ∈ range 3, (∑ j ∈ range 4, uA a (↑i) j * …) ^ 2) / S.mass i = 3 * ∑ j ∈ range 4, uA a (↑i) j * ∑ l ∈ range 4, K j l * B (↑i) l - 2 * w ↑i ^ 2
    simp [molecule,w,B,sum_range_succ]
  --> ⊢ ∑ i, (∑ j < i, qm_avg_inv (square 4 K i i - square 4 K i j - square 4 K j i + square 4 K j j) (‖points 4 (fun i k => if k = 2 then m i else 0) i - points 4 (fun i k => if k = 2 then m i else 0) j‖ ^ 2) - (List.map (fun n => n.1 * qm_avg_inv (square 4 K i i) (‖points 4 (fun i k => if k = 2 then m i else 0) i - n.2‖ ^ 2)) nuclei).sum) + 10 = … + 10
  congr 1
  rw [Finset.sum_range (n:=4)]; refine sum_congr rfl fun i _ => ?_
  --> i : Fin 4;  x✝ : i ∈ univ
  --> ⊢ … - … = ∑ j ∈ range ↑i, qm_avg_inv (K ↑i ↑i - K (↑i) j - K j ↑i + K j j) ((m ↑i - m j) ^ 2) - (7 * qm_avg_inv (K ↑i ↑i) ((m ↑i + 0.63) ^ 2) + 3 * qm_avg_inv (K ↑i ↑i) ((m ↑i - 1.47) ^ 2))
  congr 1
  --> ⊢ ∑ j < i, qm_avg_inv (square 4 K i i - square 4 K i j - square 4 K j i + square 4 K j j) (‖points 4 (fun i k => if k = 2 then m i else 0) i - points 4 (fun i k => if k = 2 then m i else 0) j‖ ^ 2) = ∑ j ∈ range ↑i, qm_avg_inv (K ↑i ↑i - K (↑i) j - K j ↑i + K j j) ((m ↑i - m j) ^ 2)
  · rw [←Nat.Iio_eq_range,←Fin.map_valEmbedding_Iio,sum_map]; /-> ⊢ … = ∑ x < i, qm_avg_inv (K ↑i ↑i - K (↑i) (Fin.valEmbedding x) - K (Fin.valEmbedding x) ↑i + K (Fin.valEmbedding x) (Fin.valEmbedding x)) ((m ↑i - m (Fin.valEmbedding x)) ^ 2) -/ simp [square,points,EuclideanSpace.norm_sq_eq,Fin.sum_univ_three]
  --> ⊢ (List.map (fun n => n.1 * qm_avg_inv (square 4 K i i) (‖points 4 (fun i k => if k = 2 then m i else 0) i - n.2‖ ^ 2)) nuclei).sum = 7 * qm_avg_inv (K ↑i ↑i) ((m ↑i + 0.63) ^ 2) + 3 * qm_avg_inv (K ↑i ↑i) ((m ↑i - 1.47) ^ 2)
  · simp [nuclei,square,points,EuclideanSpace.norm_sq_eq,Fin.sum_univ_three]
def cf (σ : PM) : ℤ := if (σ 0).val/2=(σ 2).val/2 then 0 else if (σ 0).val%2=(σ 2).val%2 then 1 else -1
def Y (f : Fn 4) : Fn 4 := ∑ σ : PM,(cf σ:ℝ)•pm σ f
def cw (τ : PM) : ℤ := ∑ σ : PM,cf σ*cf (σ*τ)
theorem dY {f} (d : Dif f) : Dif (Y f) := .sum _ fun σ _ => (d.pm σ).smul _
theorem Qs {ι} (s : Finset ι) {u : ι → Fn 4} {f} (h : ∀ i∈s,Dif (u i)) (d : Dif f) : Q (∑ i∈s,u i) f=∑ i∈s,Q (u i) f := by
  classical
  induction s using Finset.induction with
  --> h : ∀ i ∈ ∅, Dif (u i)  ⊢ Q (∑ i ∈ ∅, u i) f = ∑ i ∈ ∅, Q (u i) f
  | empty => simp [bQ.z]
  --> a : ι;  n : a ∉ s;  k : (∀ i ∈ s, Dif (u i)) → Q (∑ i ∈ s, u i) f = ∑ i ∈ s, Q (u i) f
  --> h : ∀ i ∈ insert a s, Dif (u i)  ⊢ Q (∑ i ∈ insert a s, u i) f = ∑ i ∈ insert a s, Q (u i) f
  | insert a s n k => rw [forall_mem_insert] at h; /-> h : Dif (u a) ∧ ∀ x ∈ s, Dif (u x) -/ rw [sum_insert n,sum_insert n,bQ.a h.1 (.sum _ h.2) d,k h.2]
theorem QY {f h} (a : Dif f) (b : Dif h) : Q (Y f) (Y h)=4*∑ p∈range 24,uw p*Q f (pm (sp p).symm h) := by
  have e : Q (Y f) (Y h)=∑ τ : PM,cw τ*Q f (pm τ h) := by
    simp only [cw,Int.cast_sum,sum_mul]; rw [sum_comm,Y,Qs _ (fun σ _ => (a.pm σ).smul _) (dY b)]
    --> ⊢ ∑ i, Q (↑(cf i) • pm i f) (Y h) = ∑ y, ∑ x, ↑(cf y * cf (y * x)) * Q f (pm x h)
    refine sum_congr rfl fun σ _ => ?_
    --> σ : Equiv.Perm (Fin 4);  x✝ : σ ∈ univ
    --> ⊢ Q (↑(cf σ) • pm σ f) (Y h) = ∑ x, ↑(cf σ * cf (σ * x)) * Q f (pm x h)
    rw [bQ.s,bQ.c (a.pm _) (dY b),Y,Qs _ (fun σ _ => (b.pm σ).smul _) (a.pm _),mul_sum,←Equiv.sum_comp (Equiv.mulLeft σ)]
    --> ⊢ ∑ i, ↑(cf σ) * Q (↑(cf ((Equiv.mulLeft σ) i)) • pm ((Equiv.mulLeft σ) i) h) (pm σ f) = …
    refine sum_congr rfl fun τ _ => ?_
    --> τ : Equiv.Perm (Fin 4);  x✝ : τ ∈ univ
    --> ⊢ ↑(cf σ) * Q (↑(cf ((Equiv.mulLeft σ) τ)) • pm ((Equiv.mulLeft σ) τ) h) (pm σ f) = ↑(cf σ * cf (σ * τ)) * Q f (pm τ h)
    rw [bQ.s,Equiv.coe_mulLeft,←pmpm,QP,bQ.c (b.pm _) a]; push_cast; /-> ⊢ ↑(cf σ) * (↑(cf (σ * τ)) * Q f (pm τ h)) = ↑(cf σ) * ↑(cf (σ * τ)) * Q f (pm τ h) -/ ring
  have bj : Function.Bijective fun p : Fin 24 => (sp p).symm := by decide +kernel
  have w : ∀ τ : PM,cw τ.symm=if (τ 0).val%2=(τ 2).val%2 then 16 else -8 := by decide +kernel
  rw [e,←bj.sum_comp,Finset.sum_range,mul_sum]; refine sum_congr rfl fun p _ => ?_
  --> p : Fin 24;  x✝ : p ∈ univ
  --> ⊢ ↑(cw (Equiv.symm (sp ↑p))) * Q f (pm (Equiv.symm (sp ↑p)) h) = 4 * (uw ↑p * Q f (pm (Equiv.symm (sp ↑p)) h))
  have k (i : Fin 4) : (sp p i).val=uperm p i := spinPerm_val ..
  rw [w,k,k,uw,←mul_assoc]; congr 1; change ((if uperm p 0%2=uperm p 2%2 then 16 else -8:ℤ):ℝ)=_; /-> ⊢ ↑(if uperm (↑p) 0 % 2 = uperm (↑p) 2 % 2 then 16 else -8) = 4 * if uperm (↑p) 0 % 2 = uperm (↑p) 2 % 2 then 4 else -2 -/ split_ifs <;> norm_num
theorem _root_.LN.tri (n) (c : ℕ → ℝ) (M : ℕ → ℕ → ℝ) (h : ∀ a<n,∀ b<n,M a b=M b a) : ∑ a∈range n,c a*∑ b∈range n,c b*M a b=∑ a∈range n,c a*(2*(∑ b∈range a,c b*M a b)+c a*M a a) := by
  induction n with
  --> h : ∀ a < 0, ∀ b < 0, M a b = M b a
  --> ⊢ ∑ a ∈ range 0, c a * ∑ b ∈ range 0, c b * M a b = ∑ a ∈ range 0, …
  | zero => simp
  | succ n k =>
    --> k : (∀ a < n, ∀ b < n, M a b = M b a) → ∑ a ∈ range n, c a * ∑ b ∈ range n, c b * M a b = ∑ a ∈ range n, c a * (2 * ∑ b ∈ range a, c b * M a b + c a * M a a)
    --> h : ∀ a < n + 1, ∀ b < n + 1, M a b = M b a
    --> ⊢ ∑ a ∈ range (n + 1), c a * ∑ b ∈ range (n + 1), c b * M a b = ∑ a ∈ range (n + 1), …
    rw [sum_range_succ _ n,sum_range_succ (fun a => c a*(2*_+_)),←k fun a _ b _ => h a (by omega) b (by omega)]
    --> ⊢ ∑ x ∈ range n, c x * ∑ b ∈ range (n + 1), c b * M x b + c n * ∑ b ∈ range (n + 1), c b * M n b = ∑ a ∈ range n, c a * ∑ b ∈ range n, c b * M a b + c n * (2 * ∑ b ∈ range n, c b * M n b + c n * M n n)
    simp only [sum_range_succ,mul_add,sum_add_distrib]
    --> ⊢ ∑ x ∈ range n, c x * ∑ b ∈ range n, c b * M x b + ∑ x ∈ range n, c x * (c n * M x n) + (c n * ∑ b ∈ range n, c b * M n b + c n * (c n * M n n)) = ∑ x ∈ range n, c x * ∑ b ∈ range n, c b * M x b + (c n * (2 * ∑ b ∈ range n, c b * M n b) + c n * (c n * M n n))
    have : ∑ a∈range n,c a*(c n*M a n)=c n*∑ b∈range n,c b*M n b := by rw [mul_sum]; refine sum_congr rfl fun a ha => ?_; rw [h a (by simp at ha; omega) n (by omega)]; ring
    linarith
theorem up (F : Up.Facts) : quantity< -uE := by
  obtain ⟨s,p,h,-⟩ := F
  --> s : ∀ n < un, ∀ i < 4, ∀ j < 4, uA n i j = uA n j i
  --> p : ∀ n < un, psd 4 fun i j => uA n i j - if i = j then 1 / 1000000 else 0
  --> h : ∑ a ∈ range un, uc a * ∑ b ∈ range (a + 1), uc b * ↑(if a = b then 1 else 2) * ∑ p ∈ range 24, uw p * uel a b p < 0
  have P n (h : n<un) := posDef_square (A:=uA n) (by norm_num) (s n h) (p n h)
  --> P : ∀ n < un, (square 4 (uA n)).PosDef
  have D n (h : n∈range un) : Dif (g n) := ⟨trial_gauss (P n (mem_range.1 h)) _,(contDiff_gauss _ _ (n:=1)).differentiable (by simp)⟩
  have D' n h := (dY (D n h)).smul (uc n)
  --> D' : ∀ n ∈ range un, Dif (uc n • Y (g n))
  have d := Dif.sum _ D'
  --> d : Dif (∑ i ∈ range un, uc i • Y (g i))
  refine (regular_molecule 4 2 nuclei).groundEnergy_lt ((smoothable_pauli 2).admits d.t fun i j n e x => ?_) ?_
  --> i j : Fin 4;  n : i ≠ j;  e : ↑i < 2 ↔ ↑j < 2;  x : Fin 4 → Space
  --> ⊢ (∑ i ∈ range un, uc i • Y (g i)) (x ∘ ⇑(Equiv.swap i j)) = -(∑ i ∈ range un, uc i • Y (g i)) x
  · have k : ∀ i j : Fin 4,i≠j → (i.val<2 ↔ j.val<2) → ∀ σ : PM,cf (Equiv.swap i j*σ)= -cf σ := by decide +kernel
    simp only [Finset.sum_apply,←sum_neg_distrib,Pi.smul_apply,←smul_neg]; refine sum_congr rfl fun a _ => ?_; congr 1
    --> a : ℕ;  x✝ : a ∈ range un  ⊢ Y (g a) (x ∘ ⇑(Equiv.swap i j)) = -Y (g a) x
    simp only [Y,Finset.sum_apply,←sum_neg_distrib]
    --> ⊢ ∑ c, (↑(cf c) • pm c (g a)) (x ∘ ⇑(Equiv.swap i j)) = ∑ x_1, -(↑(cf x_1) • pm x_1 (g a)) x
    refine Fintype.sum_equiv (Equiv.mulLeft (Equiv.swap i j)) _ _ fun σ => ?_
    --> σ : Equiv.Perm (Fin 4)
    --> ⊢ (↑(cf σ) • pm σ (g a)) (x ∘ ⇑(Equiv.swap i j)) = -(↑(cf ((Equiv.mulLeft (Equiv.swap i j)) σ)) • pm ((Equiv.mulLeft (Equiv.swap i j)) σ) (g a)) x
    simp [k i j n e,pm,Function.comp_assoc]
  --> ⊢ (molecule 4 2 nuclei).energy (∑ i ∈ range un, uc i • Y (g i)) < -uE * ∫ (x : Config 4), (∑ i ∈ range un, uc i • Y (g i)) x ^ 2
  suffices Q (∑ n∈range un,uc n•Y (g n)) (∑ n∈range un,uc n•Y (g n))<0 by rw [Q,form_self] at this; rw [ipsq]; /-> this : S.energy (∑ n ∈ range un, uc n • Y (g n)) + uE * ip (∑ n ∈ range un, uc n • Y (g n)) (∑ n ∈ range un, uc n • Y (g n)) < 0  ⊢ … < -uE * ip (∑ i ∈ range un, uc i • Y (g i)) (∑ i ∈ range un, uc i • Y (g i)) -/ linarith
  refine lt_of_eq_of_lt ?_ (mul_neg_of_pos_of_neg four_pos h)
  --> ⊢ … = 4 * ∑ a ∈ range un, uc a * ∑ b ∈ range (a + 1), uc b * ↑(if a = b then 1 else 2) * ∑ p ∈ range 24, uw p * uel a b p
  trans ∑ a∈range un,uc a*∑ b∈range un,uc b*Q (Y (g a)) (Y (g b))
  --> ⊢ … = ∑ a ∈ range un, uc a * ∑ b ∈ range un, uc b * Q (Y (g a)) (Y (g b))
  · rw [Qs _ D' d]; refine sum_congr rfl fun a ha => ?_
    --> a : ℕ;  ha : a ∈ range un
    --> ⊢ Q (uc a • Y (g a)) (∑ i ∈ range un, uc i • Y (g i)) = uc a * ∑ b ∈ range un, uc b * Q (Y (g a)) (Y (g b))
    rw [bQ.s,bQ.c (dY (D a ha)) d,Qs _ D' (dY (D a ha))]; congr 1; refine sum_congr rfl fun b hb => ?_
    --> b : ℕ;  hb : b ∈ range un  ⊢ Q (uc b • Y (g b)) (Y (g a)) = uc b * Q (Y (g a)) (Y (g b))
    rw [bQ.s,bQ.c (dY (D a ha)) (dY (D b hb))]
  --> ⊢ ∑ a ∈ range un, uc a * ∑ b ∈ range un, uc b * Q (Y (g a)) (Y (g b)) = …
  rw [tri _ _ _ fun a x b y => bQ.c (dY (D a (mem_range.2 x))) (dY (D b (mem_range.2 y))),mul_sum]
  --> ⊢ ∑ a ∈ range un, uc a * (2 * ∑ b ∈ range a, uc b * Q (Y (g a)) (Y (g b)) + uc a * Q (Y (g a)) (Y (g a))) = ∑ i ∈ range un, 4 * (uc i * ∑ b ∈ range (i + 1), uc b * ↑(if i = b then 1 else 2) * ∑ p ∈ range 24, uw p * uel i b p)
  refine sum_congr rfl fun a ha => ?_
  --> a : ℕ;  ha : a ∈ range un
  --> ⊢ … = 4 * (uc a * ∑ b ∈ range (a + 1), uc b * ↑(if a = b then 1 else 2) * ∑ p ∈ range 24, uw p * uel a b p)
  have ha' := mem_range.1 ha
  --> ha' : a < un
  have k b (h : b ≤ a) : Q (Y (g a)) (Y (g b))=4*∑ p∈range 24,uw p*uel a b p := by rw [QY (D a ha) (D b (mem_range.2 (by omega)))]; /-> ⊢ 4 * ∑ p ∈ range 24, uw p * Q (g a) (pm (Equiv.symm (sp p)) (g b)) = 4 * ∑ p ∈ range 24, uw p * uel a b p -/ simp only [el _ (P a ha') (P b (by omega))]
  rw [k a le_rfl,sum_range_succ _ a,if_pos rfl,mul_left_comm 4,mul_add 4,mul_sum _ _ 2,mul_sum (range a)]; congr 2
  --> ⊢ ∑ i ∈ range a, 2 * (uc i * Q (Y (g a)) (Y (g i))) = ∑ i ∈ range a, 4 * (uc i * ↑(if a = i then 1 else 2) * ∑ p ∈ range 24, uw p * uel a i p)
  · refine sum_congr rfl fun b hb => ?_; rw [mem_range] at hb; rw [k b hb.le,if_neg hb.ne']; /-> b : ℕ;  hb : b < a  ⊢ 2 * (uc b * (4 * ∑ p ∈ range 24, uw p * uel a b p)) = 4 * (uc b * ↑2 * ∑ p ∈ range 24, uw p * uel a b p) -/ ring
  --> ⊢ uc a * (4 * ∑ p ∈ range 24, uw p * uel a a p) = 4 * (uc a * ↑1 * ∑ p ∈ range 24, uw p * uel a a p)
  · ring
end LN.Upper
end
end

-- Module Main
theorem Facts.C2 (h : _root_.Facts) : C2.Facts :=
  ⟨h.1, h.2.1, h.2.2.1, h.2.2.2.1, h.2.2.2.2.1, h.2.2.2.2.2.1, h.2.2.2.2.2.2.1, h.2.2.2.2.2.2.2.1, h.2.2.2.2.2.2.2.2.1, h.2.2.2.2.2.2.2.2.2.1, trivial⟩
theorem Facts.C3 (h : _root_.Facts) : C3.Facts :=
  ⟨h.2.2.2.2.2.2.2.2.2.2.1, h.2.2.2.2.2.2.2.2.2.2.2.1, trivial⟩
theorem Facts.C4 (h : _root_.Facts) : C4.Facts :=
  ⟨h.2.2.2.2.2.2.2.2.2.2.2.2.1, h.2.2.2.2.2.2.2.2.2.2.2.2.2.1, h.2.2.2.2.2.2.2.2.2.2.2.2.2.2.1, trivial⟩
theorem Facts.Up (h : _root_.Facts) : Up.Facts := …  -- left out, as it's much like another proof
section
theorem main : Facts → Claim (-49.94002) ∧ ¬Claim (-49.926638) := fun h =>
  ⟨le_of_eq_of_le (by norm_num [Numerics.EE]) (LN.low h.C2 h.C3 h.C4),not_le.2 (lt_of_lt_of_eq (LN.Upper.up h.Up) (by norm_num [Numerics.uE]))⟩
end
```
